# Li₃BN⁺ with bosons: bounds proved in Lean

## Problem

I want rigorous lower and upper bounds on the lowest energy, in hartree, that the following system would have if its 20 electrons were spinless bosons of the same mass and charge: the cluster Li₃BN⁺. The lowest energy is the infimum of the spectrum, whether or not the particles stay together. The nuclei are fixed. The Hamiltonian is the nonrelativistic Coulomb one for point charges, with no other interaction. Energies include the repulsion of the fixed nuclei. The Lean file below gives their positions in bohr, and the masses in electron masses.

## Result

The exact value is between -189.7604 and -154.8217. The bounds differ by 18% of the size of the lower one.

## The claim in Lean 4

```lean
import Mathlib

open MeasureTheory

abbrev Space := EuclideanSpace ℝ (Fin 3)

/-- `N` quantum particles: their masses, their potential energy, and a condition on their wave function. -/
structure Particles (N : ℕ) where
  mass : Fin N → ℝ
  potential : (Fin N → Space) → ℝ
  Allowed : ((Fin N → Space) → ℝ) → Prop

def Particles.IsState {N : ℕ} (S : Particles N) (ψ : (Fin N → Space) → ℝ) : Prop :=
  ContDiff ℝ (⊤ : ℕ∞) ψ ∧ HasCompactSupport ψ ∧ S.Allowed ψ ∧ ∫ x, ψ x ^ 2 = 1

noncomputable def kinetic {N : ℕ} (mass : Fin N → ℝ) (ψ : (Fin N → Space) → ℝ)
    (x : Fin N → Space) : ℝ :=
  ∑ i, ∑ k, fderiv ℝ ψ x (Pi.single i (EuclideanSpace.single k 1)) ^ 2 / (2 * mass i)

noncomputable def Particles.energy {N : ℕ} (S : Particles N) (ψ : (Fin N → Space) → ℝ) : ℝ :=
  ∫ x, (kinetic S.mass ψ x + S.potential x * ψ x ^ 2)

noncomputable def Particles.groundEnergy {N : ℕ} (S : Particles N) : ℝ :=
  sInf (S.energy '' {ψ | S.IsState ψ})

/-- The Pauli principle for electrons, of which the first `up` have spin up and the rest spin down. -/
def Pauli {N : ℕ} (up : ℕ) (ψ : (Fin N → Space) → ℝ) : Prop :=
  ∀ i j : Fin N, i ≠ j → (i.val < up ↔ j.val < up) → ∀ x, ψ (x ∘ Equiv.swap i j) = -ψ x

/-- The Coulomb energy of electrons at `x`, among nuclei given as (charge, position). -/
noncomputable def coulomb {N : ℕ} (nuclei : List (ℝ × Space)) (x : Fin N → Space) : ℝ :=
  ∑ i, ((∑ j ∈ Finset.Iio i, 1 / ‖x i - x j‖) - (nuclei.map fun n => n.1 / ‖x i - n.2‖).sum)

/-- The Coulomb repulsion of the nuclei, with each pair counted once. -/
noncomputable def nuclearRepulsion : List (ℝ × Space) → ℝ
  | [] => 0
  | n :: rest => (rest.map fun m => n.1 * m.1 / ‖n.2 - m.2‖).sum + nuclearRepulsion rest

/-- `N` electrons, `up` of them with spin up, among fixed nuclei. -/
noncomputable def molecule (N up : ℕ) (nuclei : List (ℝ × Space)) : Particles N where
  mass _ := 1
  potential x := coulomb nuclei x + nuclearRepulsion nuclei
  Allowed := Pauli up

/-- The same particles, with a further condition on their wave function. -/
def Particles.restrict {N : ℕ} (S : Particles N) (P : ((Fin N → Space) → ℝ) → Prop) : Particles N :=
  { S with Allowed := fun ψ => S.Allowed ψ ∧ P ψ }

/-- The same particles, with `V` added to their potential energy. -/
def Particles.perturb {N : ℕ} (S : Particles N) (V : (Fin N → Space) → ℝ) : Particles N :=
  { S with potential := fun x => S.potential x + V x }

/-- The energy levels, by the min-max principle. They are counted from 0, with multiplicity. -/
noncomputable def Particles.level {N : ℕ} (S : Particles N) (k : ℕ) : ℝ :=
  sInf {E | ∃ ψ : Fin (k + 1) → (Fin N → Space) → ℝ, ∀ c : Fin (k + 1) → ℝ, ∑ a, c a ^ 2 = 1 →
    S.IsState (∑ a, c a • ψ a) ∧ S.energy (∑ a, c a • ψ a) ≤ E}

noncomputable def mean {N : ℕ} (f ψ : (Fin N → Space) → ℝ) : ℝ :=
  ∫ x, f x * ψ x ^ 2

/-- The value of `A` in the ground state, or its least value if there are several: the lower limit of
`A ψ` as the energy of `ψ` tends to the lowest. -/
noncomputable def Particles.groundValue {N : ℕ} (S : Particles N) (A : ((Fin N → Space) → ℝ) → ℝ) : ℝ :=
  sSup {a | ∃ ε > 0, ∀ ψ, S.IsState ψ → S.energy ψ ≤ S.groundEnergy + ε → a ≤ A ψ}

/-- Moving point charges, among any fixed nuclei. Particles with the same label are identical and have
the same spin projection. They are bosons if that label is in `bosons`, and otherwise fermions. -/
noncomputable def moving (N : ℕ) (mass charge : Fin N → ℝ) (label : Fin N → ℕ) (bosons : List ℕ)
    (fixed : List (ℝ × Space)) : Particles N where
  mass := mass
  potential x := (∑ i, ((∑ j ∈ Finset.Iio i, charge i * charge j / ‖x i - x j‖) +
    (fixed.map fun n => charge i * n.1 / ‖x i - n.2‖).sum)) + nuclearRepulsion fixed
  Allowed ψ := ∀ i j, i ≠ j → label i = label j →
    ∀ x, ψ (x ∘ Equiv.swap i j) = if label i ∈ bosons then ψ x else -ψ x

noncomputable def nuclei : List (ℝ × Space) :=
  [(7, !₂[-1.125, 0.001, 0]), (5, !₂[1.317, -0.019, 0]), (3, !₂[-2.577, -3.118, 0]),
   (3, !₂[-2.379, 3.213, 0]), (3, !₂[5.388, -0.065, 0])]

noncomputable def particles : Particles 20 :=
  moving 20
    (mass := ![1, 1, 1, 1, 1, 1, 1, 1, 1, 1, 1, 1, 1, 1, 1, 1, 1, 1, 1, 1])
    (charge := ![-1, -1, -1, -1, -1, -1, -1, -1, -1, -1, -1, -1, -1, -1, -1, -1, -1, -1, -1, -1])
    (label := ![0, 0, 0, 0, 0, 0, 0, 0, 0, 0, 0, 0, 0, 0, 0, 0, 0, 0, 0, 0])
    (bosons := [0]) (fixed := nuclei)

noncomputable def quantity : ℝ :=
  particles.groundEnergy

def Claim (bound : ℝ) : Prop :=
  bound ≤ quantity
```

## Numerical facts

These assertions were checked in ball arithmetic. The proof assumes them, as the proposition `Facts` about exact real numbers, with their definitions in the namespace `Numerics`. A body of `...` stands for an array in the certificate.

```python
bits = 64
def q(a: Nat, g: Nat) -> Real: ...
def c(a: Nat, g: Nat) -> Real: ...
def CC(a: Nat, g: Nat) -> Real: ...
def ze(g: Nat) -> Real: ...
def S(g: Nat) -> Real: ...
def L(g: Nat) -> Real: ...
def En() -> Real: ...
def uc(a: Nat, g: Nat) -> Real: ...
def us(a: Nat, g: Nat) -> Real: ...
def up(a: Nat, g: Nat, k: Nat) -> Real: ...
@table(12,3)
def C(a: Nat, k: Nat) -> Real:
    return (-1.125 if a==0 else 1.317 if a==1 else -2.577 if a==2 else -2.379 if a==3 else 5.388 if a==4 else CC(a,0)/1000) if k==0 else (0.001 if a==0 else -0.019 if a==1 else -3.118 if a==2 else 3.213 if a==3 else -0.065 if a==4 else CC(a,1)/1000) if k==1 else 0
@table(12)
def Z(a: Nat) -> Real:
    return 7 if a==0 else 5 if a==1 else 3 if a<5 else 0
def ker(s: Real, d: Real) -> Real:
    return 2/sqrt(pi)/sqrt(s)*boys(0,d/s)
@table(2097153)
def R(j: Nat) -> Real:
    return 0 if j==0 else 0.002*(exp(0.0000044984*j)-1)
def term(w: Real, l: Real, u: Real, r: Real) -> Real:
    return min(w*l,w*(u if r<25 else 0))
@table(16,2097153)
def ex(g: Nat, j: Nat) -> Real:
    return exp(-ze(g)*R(j))
def co(a: Nat, k: Nat, g: Nat) -> Real:
    return c(a,g) if k==0 else -c(a,g) if k==1 else c(a,g)*ze(g) if k==2 else -(c(a,g)*ze(g)**2/2)
def p0(a: Nat, k: Nat, j: Nat) -> Real:
    return sum(term(co(a,k,g),ex(g,j),ex(g,j+1),R(j+1)) for g in range(16 if a<5 else 0))
def quo(n: Real, l: Real, u: Real) -> Real:
    return min(n/l,n/u)
def iv(r: Real) -> Real:
    return 1/max(r,0.0001)
def w0(a: Nat, j: Nat) -> Real:
    return term(-Z(a),iv(R(j)),iv(R(j+1)),R(j+1))+quo(term(p0(a,2,j),iv(R(j)),iv(R(j+1)),R(j+1))+p0(a,3,j),0.000000001+max(0,p0(a,0,j)),0.000000001-p0(a,1,j))
def w1(a: Nat, i: Nat, n: Nat) -> Real:
    return w0(a,i) if n==0 else min(w1(a,i,n-1),w0(a,i+n))
@table(12,65536)
def w2(a: Nat, j: Nat) -> Real:
    return w1(a,j*32,31)
def R1(j: Nat) -> Real:
    return R(j*32)
@table(4097)
def R2(j: Nat) -> Real:
    return R1(j*16)
@table(56,14,65537)
def kt(k: Nat, g: Nat, j: Nat) -> Real:
    return ker(L(k)+S(g),R1(j)**2)
@table(12,56,65536)
def u0(a: Nat, k: Nat, j: Nat) -> Real:
    return sum(term(q(a,g),kt(k,g,j),kt(k,g,j+1),R1(j+1)) for g in range(14))
def v0(a: Nat, k: Nat, j: Nat) -> Real:
    return u0(a,k,j)+term(-Z(a),iv(R1(j)),iv(R1(j+1)),R1(j+1))
def g0(a: Nat, k: Nat, j: Nat) -> Real:
    return u0(a,k,j)+w2(a,j)
def p1(a: Nat, k: Nat, i: Nat, n: Nat) -> Real:
    return p0(a,k,i) if n==0 else min(p1(a,k,i,n-1),p0(a,k,i+n))
@table(12,3,4096)
def p2(a: Nat, k: Nat, j: Nat) -> Real:
    return p1(a,k,j*512,511)
def p3(a: Nat, k: Nat, i: Nat, n: Nat) -> Real:
    return p2(a,k,i) if n==0 else min(p3(a,k,i,n-1),p2(a,k,i+n))
def v1(a: Nat, k: Nat, i: Nat, n: Nat) -> Real:
    return v0(a,k,i) if n==0 else min(v1(a,k,i,n-1),v0(a,k,i+n))
@table(12,56,4096)
def v2(a: Nat, k: Nat, j: Nat) -> Real:
    return v1(a,k,j*16,15)
def v3(a: Nat, k: Nat, i: Nat, n: Nat) -> Real:
    return v2(a,k,i) if n==0 else min(v3(a,k,i,n-1),v2(a,k,i+n))
def g1(a: Nat, k: Nat, i: Nat, n: Nat) -> Real:
    return g0(a,k,i) if n==0 else min(g1(a,k,i,n-1),g0(a,k,i+n))
@table(12,56,4096)
def g2(a: Nat, k: Nat, j: Nat) -> Real:
    return g1(a,k,j*16,15)
def g3(a: Nat, k: Nat, i: Nat, n: Nat) -> Real:
    return g2(a,k,i) if n==0 else min(g3(a,k,i,n-1),g2(a,k,i+n))
def bs(r: Real, i: Nat, w: Nat, n: Nat) -> Nat:
    return i if n==0 else bs(r,i+w if R2(i+w)<r else i,w//2,n-1)
def idx(r: Real) -> Nat:
    return bs(r,0,2048,12)
@table(56)
def se(k: Nat) -> Real:
    return ker(L(k)+L(k),0)/2
def score(i0: Nat, i1: Nat, i2: Nat, i3: Nat, i4: Nat, i5: Nat, i6: Nat, i7: Nat, i8: Nat, i9: Nat, i10: Nat, i11: Nat, k: Nat) -> Real:
    return v2(0,k,i0)+v2(1,k,i1)+v2(2,k,i2)+v2(3,k,i3)+v2(4,k,i4)+v2(5,k,i5)+v2(6,k,i6)+v2(7,k,i7)+v2(8,k,i8)+v2(9,k,i9)+v2(10,k,i10)+v2(11,k,i11)-se(k)
def pick(i0: Nat, i1: Nat, i2: Nat, i3: Nat, i4: Nat, i5: Nat, i6: Nat, i7: Nat, i8: Nat, i9: Nat, i10: Nat, i11: Nat, b: Nat, v: Real, n: Nat) -> Nat:
    s = score(i0, i1, i2, i3, i4, i5, i6, i7, i8, i9, i10, i11,n-1)
    return b if n==0 else pick(i0, i1, i2, i3, i4, i5, i6, i7, i8, i9, i10, i11,n-1,s,n-1) if v<s else pick(i0, i1, i2, i3, i4, i5, i6, i7, i8, i9, i10, i11,b,v,n-1)
def dd(a: Nat, x: Real, y: Real, z: Real) -> Real:
    return sqrt((x-C(a,0))**2+(y-C(a,1))**2+(z-C(a,2))**2)
def leaf(x: Real, y: Real, z: Real, h: Real) -> Nat:
    @table(12)
    def d(a: Nat) -> Real:
        return dd(a,x,y,z)
    @table(12)
    def I(a: Nat) -> Nat:
        return idx(d(a)-h)
    @table(12)
    def N(a: Nat) -> Nat:
        return idx(d(a)+h)-I(a)
    k = pick(I(0)+N(0)//2,I(1)+N(1)//2,I(2)+N(2)//2,I(3)+N(3)//2,I(4)+N(4)//2,I(5)+N(5)//2,I(6)+N(6)//2,I(7)+N(7)//2,I(8)+N(8)//2,I(9)+N(9)//2,I(10)+N(10)//2,I(11)+N(11)//2,0,-1000000000,56)
    @table(12)
    def v(a: Nat) -> Real:
        return v3(a,k,I(a),N(a))
    t = sum(v(a) for a in range(12))-se(k)-En()
    @table(12)
    def B(a: Nat) -> Real:
        return g3(a,k,I(a),N(a))+(t-v(a))
    return 1 if 0<=sum(min((0.000000001+p3(a,0,I(a),N(a)))*B(a),(0.000000001-p3(a,1,I(a),N(a)))*B(a)) for a in range(12)) and k<56 and prod(1 if (I(a)==0 or R2(I(a))<=min(d(a)-h,25)) and min(d(a)+h,25)<=R2(I(a)+N(a)+1) and (0.0001<=R2(I(a)) or 5<=a or Z(a)*sum(0.000000001-p3(b,1,I(b),N(b)) for b in range(12))<=p3(a,2,I(a),N(a))) else 0 for a in range(12))==1 else 0
def tree(x: Real, y: Real, z: Real, h: Real, n: Nat) -> Nat:
    return (0 if show(x)+show(y)+show(z)<1/(h-h) else 0) if n==0 else 1 if h<0.3 and leaf(x,y,z,1.7321*h)==1 else prod(tree(x+(real(i)-0.5)*h,y+(real(j)-0.5)*h,z+(real(k)-0.5)*h,h/2,n-1) for i in range(2) for j in range(2) for k in range(2))
def gau(s: Real, d: Real) -> Real:
    return exp(-d/s)/sqrt(pi*s)**3
def ud(i: Nat, a: Nat, b: Nat) -> Real:
    return sum((up(i,a,k)-up(i,b,k))**2 for k in range(3))
@table(20,12,12)
def uw(i: Nat, a: Nat, b: Nat) -> Real:
    return uc(i,a)*uc(i,b)*gau(us(i,a)+us(i,b),ud(i,a,b))
def ut(i: Nat, a: Nat, b: Nat) -> Real:
    return us(i,a)*us(i,b)/(us(i,a)+us(i,b))
@table(20,12,12,3)
def uq(i: Nat, a: Nat, b: Nat, k: Nat) -> Real:
    return (us(i,b)*up(i,a,k)+us(i,a)*up(i,b,k))/(us(i,a)+us(i,b))
def un(i: Nat) -> Real:
    return sum(uw(i,a,b) for a in range(12) for b in range(12))
def uk(i: Nat) -> Real:
    return sum(uw(i,a,b)*(2/(us(i,a)+us(i,b))-4*(up(i,a,k)-up(i,b,k))**2/(us(i,a)+us(i,b))**2) for k in range(3) for a in range(12) for b in range(12))
def uv(i: Nat, n: Nat) -> Real:
    return sum(uw(i,a,b)*ker(ut(i,a,b),sum((uq(i,a,b,k)-C(n,k))**2 for k in range(3))) for a in range(12) for b in range(12))
def uj(i: Nat, j: Nat) -> Real:
    return sum(uw(i,a,b)*sum(uw(j,e,f)*ker(ut(i,a,b)+ut(j,e,f),sum((uq(i,a,b,k)-uq(j,e,f,k))**2 for k in range(3))) for e in range(12) for f in range(12)) for a in range(12) for b in range(12))
nr = sum(Z(a)*Z(b)/sqrt(sum((C(b,k)-C(a,k))**2 for k in range(3))) for a in range(5) for b in range(a))
DD = sum(q(a,g)*q(b,h)*ker(S(g)+S(h),sum((C(a,k)-C(b,k))**2 for k in range(3))) for a in range(12) for g in range(14) for b in range(12) for h in range(14))
UB = sum(uk(i)/un(i)/2 for i in range(20))+(sum(sum(uj(i,j)/(un(i)*un(j)) for j in range(i))-sum(Z(a)*(uv(i,a)/un(i)) for a in range(12)) for i in range(20))+nr)
assert all(0<S(g) for g in range(14))
assert all(0<L(g) for g in range(56))
assert all(0<=ze(g) and all(0<=c(a,g) for a in range(5)) for g in range(16))
assert all(0<us(i,a) for i in range(20) for a in range(12))
assert all(0<un(i) for i in range(20))
assert all(25<=dd(a,0,0,100) and all(abs(C(a,k))<=7 for k in range(3)) for a in range(12))
assert -189.7604<=show(20*En()-DD/2+nr)
assert show(UB)<-154.8217
assert leaf(0,0,100,0)==1
assert all(tree(real(i%128)/2-31.75,real(i//128%128)/2-31.75,real(i//16384)/2+0.25,0.25,22)==1 for i in range(1048576))
```

The certificate's arrays, by value or by size: q: 12 × 14; c: 12 × 16; ze: 16; S: 14; L: 56; CC: 12 × 3; En = -2.891835048076273; uc: 20 × 12; us: 20 × 12; up: 20 × 12 × 3.

The calls to `show` printed:

```text
[-189.7603594533760916623910 +/- 2.55e-15]
[-154.8217064794449930598130 +/- 8.32e-15]
```

## Proof

Comments that start with `-->` or `/->` are Lean's own output: what is new in the first goal and its hypotheses before the next tactic, apart from very long entries. In them, … is a subterm that hasn't changed since that goal or hypothesis was last shown.

```lean
noncomputable section
namespace W
open MeasureTheory Real Finset
abbrev X := Fin 20 → Space
def G (s:ℝ) (c x:Space) : ℝ := Numerics.gau s (‖x-c‖^2)
def K (s:ℝ) (c x:Space) : ℝ := Numerics.ker s (‖x-c‖^2)
lemma Gs (s c x) : G s c x=G s x c := by rw [G,G,norm_sub_rev]
lemma Ks (s c x) : K s c x=K s x c := by rw [K,K,norm_sub_rev]
lemma Gp {s} (h:0<s) (c x) : 0<G s c x := by unfold G Numerics.gau; positivity
lemma Gn (s c x) : 0≤G s c x := by unfold G Numerics.gau; positivity
lemma nsq (x y:Space) : ‖x-y‖^2=∑k,(x k-y k)^2 := by simp [EuclideanSpace.norm_sq_eq]
section
variable {α:Type*} [MeasureSpace α] {f g:α→ℝ} {a b:ℝ}
def I (f:α→ℝ) (a:ℝ) := Integrable f ∧ ∫x,f x=a
lemma I.add (h:I f a) (k:I g b) : I (fun x=>f x+g x) (a+b) := ⟨h.1.add k.1,by rw [integral_add h.1 k.1,h.2,k.2]⟩
lemma I.sub (h:I f a) (k:I g b) : I (fun x=>f x-g x) (a-b) := ⟨h.1.sub k.1,by rw [integral_sub h.1 k.1,h.2,k.2]⟩
lemma I.mul (h:I f a) (c:ℝ) : I (fun x=>c*f x) (c*a) := ⟨h.1.const_mul c,by rw [integral_const_mul,h.2]⟩
lemma I.to (h:I f a) (k:∀x,g x=f x) (l:a=b) : I g b := by rwa [funext k,←l]
lemma I.sum {ι} {s:Finset ι} {f:ι→α→ℝ} {a:ι→ℝ} (h:∀i∈s,I (f i) (a i)) : I (fun x=>∑i∈s,f i x) (∑i∈s,a i) :=
 ⟨integrable_finset_sum _ fun i k=>(h i k).1,by rw [integral_finset_sum _ fun i k=>(h i k).1];exact sum_congr rfl fun i k=>(h i k).2⟩
lemma I.of (h:∫x,f x=a) (k:a≠0) : I f a := ⟨.of_integral_ne_zero (h ▸ k),h⟩
end
lemma G1 {s} (h:0<s) (c) : I (G s c) 1 := by
 refine .of ?_ one_ne_zero
 --> ⊢ ∫ (x : Space), G s c x = 1
 unfold G Numerics.gau
 --> ⊢ ∫ (x : Space), rexp (-‖x - c‖ ^ 2 / s) / √(π * s) ^ 3 = 1
 rw [integral_div,integral_sub_right_eq_self (fun x:Space=>exp (-‖x‖^2/s))]
 --> ⊢ (∫ (x : Space), rexp (-‖x‖ ^ 2 / s) ∂volume) / √(π * s) ^ 3 = 1
 simp_rw [show ∀x:Space,-‖x‖^2/s= -s⁻¹*‖x‖^2 from fun x=>by ring]
 --> ⊢ (∫ (x : Space), rexp (-s⁻¹ * ‖x‖ ^ 2) ∂volume) / √(π * s) ^ 3 = 1
 rw [GaussianFourier.integral_rexp_neg_mul_sq_norm (by positivity),div_inv_eq_mul,div_eq_one_iff_eq (by positivity),sqrt_eq_rpow,←rpow_natCast,←rpow_mul (by positivity)]
 --> ⊢ (π * s) ^ (↑(Module.finrank ℝ Space) / 2) = (π * s) ^ (1 / 2 * ↑3)
 norm_num
def mid (s t:ℝ) (a b:Space) : Space := (s+t)⁻¹•(t•a+s•b)
lemma Gm {s t} (h:0<s) (k:0<t) (a b x) : G s a x*G t b x=G (s+t) b a*G (s*t/(s+t)) (mid s t a b) x := by
 simp only [G,Numerics.gau,div_mul_div_comm,←exp_add,←mul_pow]
 congr 2
 · simp [nsq,mid,Fin.sum_univ_three];field_simp;ring
 · rw [←sqrt_mul (by positivity),←sqrt_mul (by positivity)];congr 1;field_simp
lemma GG {s t} (h:0<s) (k:0<t) (a b) : I (fun x=>G s a x*G t b x) (G (s+t) b a) :=
 ((G1 (by positivity) _).mul _).to (Gm h k a b) (mul_one _)
lemma Ke {s} (h:0<s) (c x) : K s c x=2/√π*∫t in (0:ℝ)..(√s)⁻¹,exp (-‖x-c‖^2*t^2) := by
 have := intervalIntegral.integral_comp_div (a:=0) (b:=1) (fun t=>exp (-‖x-c‖^2*t^2)) (sqrt_pos.2 h).ne'
 --> this : ∫ (x_1 : ℝ) in 0..1, rexp (-‖x - c‖ ^ 2 * (x_1 / √s) ^ 2) = √s • ∫ (x_1 : ℝ) in 0 / √s..1 / √s, rexp (-‖x - c‖ ^ 2 * x_1 ^ 2)
 have e : Numerics.boys 0 (‖x-c‖^2/s)=∫t in (0:ℝ)..1,exp (-‖x-c‖^2*(t/√s)^2) := by
  unfold Numerics.boys;congr 1;ext t;simp [div_pow,sq_sqrt h.le];/-> t : ℝ  ⊢ ‖x - c‖ ^ 2 / s * t ^ 2 = ‖x - c‖ ^ 2 * (t ^ 2 / s) -/ ring
 rw [K,Numerics.ker,e,this,zero_div,one_div,smul_eq_mul,←mul_assoc,div_mul_cancel₀ _ (sqrt_pos.2 h).ne']
open Filter Topology
lemma KG {s} (h:0<s) (c x) : IntegrableOn (fun u=>π*G (s+u) c x) (Set.Ioi 0) ∧ ∫u in Set.Ioi 0,π*G (s+u) c x=K s c x := by
 let F:=fun v:ℝ=>∫t in (0:ℝ)..v,exp (-‖x-c‖^2*t^2)
 have d (v) : HasDerivAt F (exp (-‖x-c‖^2*v^2)) v := (Continuous.integral_hasStrictDerivAt (f:=fun t=>exp (-‖x-c‖^2*t^2)) (by fun_prop) 0 v).hasDerivAt
 have a : ∀u∈Set.Ici (0:ℝ),HasDerivAt (fun u=> -(2/√π)*F (√(s+u))⁻¹) (π*G (s+u) c x) u := by
  intro u (hu:0≤u)
  --> u : ℝ;  hu : 0 ≤ u
  have p:0<s+u := by positivity
  refine (((d _).comp u ((((hasDerivAt_id' u).const_add s).sqrt p.ne').inv (sqrt_pos.2 p).ne')).const_mul _).congr_deriv ?_
  --> ⊢ -(2 / √π) * (rexp (-‖x - c‖ ^ 2 * (fun y => √(s + y))⁻¹ u ^ 2) * (-(1 / (2 * √(s + u))) / √(s + u) ^ 2)) = π * G (s + u) c x
  simp only [G,Numerics.gau,Pi.inv_apply,inv_pow,sq_sqrt p.le,sqrt_mul pi_pos.le,←div_eq_mul_inv]
  --> ⊢ -(2 / √π) * (rexp (-‖x - c‖ ^ 2 / (s + u)) * (-(1 / (2 * √(s + u))) / (s + u))) = π * (rexp (-‖x - c‖ ^ 2 / (s + u)) / (√π * √(s + u)) ^ 3)
  field_simp
  --> ⊢ √π ^ 2 * √(s + u) ^ 2 = (s + u) * π
  simp [sq_sqrt p.le,sq_sqrt pi_pos.le,mul_comm]
 have b := ((d 0).continuousAt.tendsto.comp (tendsto_inv_atTop_zero.comp (tendsto_sqrt_atTop.comp (tendsto_atTop_add_const_left _ s tendsto_id)))).const_mul (-(2/√π))
 --> b : Tendsto (fun x => -(2 / √π) * (F ∘ (fun r => r⁻¹) ∘ (fun x => √x) ∘ fun x => s + id x) x) atTop (𝓝 (-(2 / √π) * F 0))
 have p : ∀u∈Set.Ioi (0:ℝ),0≤π*G (s+u) c x := fun u _=>mul_nonneg pi_pos.le (Gn ..)
 refine ⟨integrableOn_Ioi_deriv_of_nonneg' a p b,?_⟩
 --> ⊢ ∫ (u : ℝ) in Set.Ioi 0, π * G (s + u) c x = K s c x
 rw [integral_Ioi_of_hasDerivAt_of_nonneg' a p b,Ke h];/-> ⊢ -(2 / √π) * F 0 - -(2 / √π) * F (√(s + 0))⁻¹ = 2 / √π * ∫ (t : ℝ) in 0..(√s)⁻¹, rexp (-‖x - c‖ ^ 2 * t ^ 2) -/ simp [F]
lemma Kn {s} (h:0<s) (c x) : 0≤K s c x := (KG h c x).2 ▸ integral_nonneg fun u=>mul_nonneg pi_pos.le (Gn ..)
lemma cou {r:ℝ} (h:0<r) : 1/r=2/√π*∫t in Set.Ioi 0,exp (-r^2*t^2) := by
 rw [integral_gaussian_Ioi,sqrt_div pi_pos.le,sqrt_sq h.le];field_simp
lemma Kl {s} (h:0<s) {c x} (k:x≠c) : K s c x≤1/‖x-c‖ := by
 have p:=norm_sub_pos_iff.2 k
 --> p : 0 < ‖x - c‖
 rw [Ke h,cou p,intervalIntegral.integral_of_le (by positivity)]
 --> ⊢ 2 / √π * ∫ (x_1 : ℝ) in Set.Ioc 0 (√s)⁻¹, rexp (-‖x - c‖ ^ 2 * x_1 ^ 2) ∂volume ≤ 2 / √π * ∫ (t : ℝ) in Set.Ioi 0, rexp (-‖x - c‖ ^ 2 * t ^ 2)
 exact mul_le_mul_of_nonneg_left (setIntegral_mono_set (integrable_exp_neg_mul_sq (by positivity)).integrableOn (.of_forall fun _=>(exp_pos _).le) (.of_forall fun _ h=>h.1)) (by positivity)
lemma Kt {c x} (k:x≠c) : Tendsto (fun n:ℕ=>K (1/(n+1)) c x) atTop (𝓝 (1/‖x-c‖)) := by
 have p:=norm_sub_pos_iff.2 k
 --> p : 0 < ‖x - c‖
 simp_rw [Ke Nat.one_div_pos_of_nat];rw [cou p]
 --> ⊢ Tendsto (fun n => 2 / √π * ∫ (t : ℝ) in 0..(√(1 / (↑n + 1)))⁻¹, rexp (-‖x - c‖ ^ 2 * t ^ 2)) atTop (𝓝 (2 / √π * ∫ (t : ℝ) in Set.Ioi 0, rexp (-‖x - c‖ ^ 2 * t ^ 2)))
 refine (intervalIntegral_tendsto_integral_Ioi _ (integrable_exp_neg_mul_sq (by positivity)).integrableOn ?_).const_mul _
 --> ⊢ Tendsto (fun n => (√(1 / (↑n + 1)))⁻¹) atTop atTop
 simp only [one_div,sqrt_inv,inv_inv]
 --> ⊢ Tendsto (fun n => √(↑n + 1)) atTop atTop
 exact tendsto_sqrt_atTop.comp (tendsto_atTop_add_const_right _ _ tendsto_natCast_atTop_atTop)
lemma fub {α β} [MeasurableSpace α] [MeasurableSpace β] {μ:Measure α} {ν:Measure β} [SFinite μ] [SFinite ν] {f:α×β→ℝ} {g:α→ℝ} (m:Measurable f) (p:∀x,0≤f x) (h:∀ᵐ x ∂μ,Integrable (fun y=>f (x,y)) ν ∧ ∫y,f (x,y) ∂ν=g x) (k:Integrable g μ) : Integrable f (μ.prod ν) ∧ ∫x,f x ∂μ.prod ν=∫x,g x ∂μ := by
 have i : Integrable f (μ.prod ν) := (integrable_prod_iff m.aestronglyMeasurable).2 ⟨h.mono fun _ h=>h.1,k.congr (h.mono fun x h=>by simp only [norm_of_nonneg (p _),h.2])⟩
 exact ⟨i,(integral_prod _ i).trans (integral_congr_ae (h.mono fun _ h=>h.2))⟩
lemma GK {s t} (h:0<s) (k:0<t) (a b) : I (fun x=>G s a x*K t b x) (K (s+t) b a) := by
 have q:=KG (add_pos h k) b a
 --> q : IntegrableOn (fun u => π * G (s + t + u) b a) (Set.Ioi 0) volume ∧ ∫ (u : ℝ) in Set.Ioi 0, π * G (s + t + u) b a = K (s + t) b a
 obtain ⟨i,e⟩ := fub (ν:=volume) (f:=fun p:ℝ×Space=>G s a p.2*(π*G (t+p.1) b p.2)) (by unfold G Numerics.gau;fun_prop) (fun _=>mul_nonneg (Gn ..) (mul_nonneg pi_pos.le (Gn ..))) (by
  --> ⊢ ∀ᵐ (x : ℝ) ∂volume.restrict (Set.Ioi 0), Integrable (fun y => G s a (x, y).2 * (π * G (t + (x, y).1) b (x, y).2)) volume ∧ ∫ (y : Space), G s a (x, y).2 * (π * G (t + (x, y).1) b (x, y).2) = π * G (s + t + x) b a
  filter_upwards [ae_restrict_mem measurableSet_Ioi] with u hu
  --> u : ℝ;  hu : u ∈ Set.Ioi 0
  --> ⊢ Integrable (fun y => G s a y * (π * G (t + u) b y)) volume ∧ ∫ (y : Space), G s a y * (π * G (t + u) b y) = π * G (s + t + u) b a
  exact ((GG h (add_pos k hu) a b).mul π).to (fun x=>by ring) (by rw [add_assoc])) q.1
 --> i : Integrable (fun p => G s a p.2 * (π * G (t + p.1) b p.2)) ((volume.restrict (Set.Ioi 0)).prod volume)
 --> e : ∫ (x : ℝ × Space), G s a x.2 * (π * G (t + x.1) b x.2) ∂(volume.restrict (Set.Ioi 0)).prod volume = ∫ (x : ℝ) in Set.Ioi 0, π * G (s + t + x) b a
 have j:=i.integral_prod_right
 --> j : Integrable (fun y => ∫ (x : ℝ) in Set.Ioi 0, G s a (x, y).2 * (π * G (t + (x, y).1) b (x, y).2)) volume
 rw [integral_prod_symm _ i,q.2] at e
 --> e : ∫ (y : Space), ∫ (x : ℝ) in Set.Ioi 0, G s a (x, y).2 * (π * G (t + (x, y).1) b (x, y).2) = K (s + t) b a
 simp only [integral_const_mul (G s a _),(KG k _ _).2] at e j
 --> e : ∫ (y : Space), G s a y * K t b y = K (s + t) b a
 --> j : Integrable (fun y => G s a y * K t b y) volume
 exact ⟨j,e⟩
lemma bc : Continuous (Numerics.boys 0) := by unfold Numerics.boys;fun_prop
lemma GC {s} (h:0<s) (a b) : I (fun x=>G s a x*(1/‖x-b‖)) (K s b a) := by
 have q (n:ℕ):=GK h (Nat.one_div_pos_of_nat (n:=n)) a b
 --> q : ∀ (n : ℕ), I (fun x => G s a x * K (1 / (↑n + 1)) b x) (K (s + 1 / (↑n + 1)) b a)
 have c : ContinuousAt (fun s=>K s b a) s := by
  have:=bc
  --> this : Continuous (Numerics.boys 0)
  unfold K Numerics.ker;/-> ⊢ ContinuousAt (fun s => 2 / √π / √s * Numerics.boys 0 (‖a - b‖ ^ 2 / s)) s -/ fun_prop (disch:=positivity)
 have t : Tendsto (fun n:ℕ=>K (s+1/(n+1)) b a) atTop (𝓝 (K s b a)) := c.tendsto.comp (by simpa using tendsto_one_div_add_atTop_nhds_zero_nat.const_add s)
 have l := lintegral_tendsto_of_tendsto_of_monotone (fun n=>(q n).1.aemeasurable.ennreal_ofReal) (.of_forall fun x n m l=>by
  --> x : Space;  n m : ℕ;  l : n ≤ m
  --> ⊢ (fun n => ENNReal.ofReal (G s a x * K (1 / (↑n + 1)) b x)) n ≤ (fun n => ENNReal.ofReal (G s a x * K (1 / (↑n + 1)) b x)) m
  refine ENNReal.ofReal_le_ofReal (mul_le_mul_of_nonneg_left ?_ (Gn ..))
  --> ⊢ K (1 / (↑n + 1)) b x ≤ K (1 / (↑m + 1)) b x
  simp_rw [Ke Nat.one_div_pos_of_nat]
  --> ⊢ 2 / √π * ∫ (t : ℝ) in 0..(√(1 / (↑n + 1)))⁻¹, rexp (-‖x - b‖ ^ 2 * t ^ 2) ≤ 2 / √π * ∫ (t : ℝ) in 0..(√(1 / (↑m + 1)))⁻¹, rexp (-‖x - b‖ ^ 2 * t ^ 2)
  refine mul_le_mul_of_nonneg_left (intervalIntegral.integral_mono_interval le_rfl (by positivity) (by gcongr) (.of_forall fun _=>(exp_pos _).le) (Continuous.intervalIntegrable (by fun_prop) _ _)) (by positivity))
  ((Measure.ae_ne volume b).mono fun x k=>ENNReal.tendsto_ofReal ((Kt k).const_mul (G s a x)))
 --> l : Tendsto (fun n => ∫⁻ (x : Space), ENNReal.ofReal (G s a x * K (1 / (↑n + 1)) b x)) atTop (𝓝 (∫⁻ (x : Space), ENNReal.ofReal (G s a x * (1 / ‖x - b‖))))
 have e (n) := ofReal_integral_eq_lintegral_ofReal (q n).1 (.of_forall fun x=>mul_nonneg (Gn ..) (Kn Nat.one_div_pos_of_nat ..))
 --> e : ∀ (n : ℕ), ENNReal.ofReal (∫ (x : Space), G s a x * K (1 / (↑n + 1)) b x) = ∫⁻ (x : Space), ENNReal.ofReal (G s a x * K (1 / (↑n + 1)) b x)
 simp only [←e,(q _).2] at l
 --> l : Tendsto (fun n => ENNReal.ofReal (K (s + 1 / (↑n + 1)) b a)) atTop …
 have u:=tendsto_nhds_unique l (ENNReal.tendsto_ofReal t)
 --> u : ∫⁻ (x : Space), ENNReal.ofReal (G s a x * (1 / ‖x - b‖)) = ENNReal.ofReal (K s b a)
 have m:AEStronglyMeasurable (fun x=>G s a x*(1/‖x-b‖)) volume := Measurable.aestronglyMeasurable (by unfold G Numerics.gau;/-> ⊢ Measurable fun x => rexp (-‖x - a‖ ^ 2 / s) / √(π * s) ^ 3 * (1 / ‖x - b‖) -/ fun_prop)
 have p:0≤ᵐ[volume] fun x=>G s a x*(1/‖x-b‖) := .of_forall fun x=>mul_nonneg (Gn ..) (by positivity)
 exact ⟨⟨m,(hasFiniteIntegral_iff_ofReal p).2 (u ▸ ENNReal.ofReal_lt_top)⟩,by rw [integral_eq_lintegral_of_nonneg_ae p m,u,ENNReal.toReal_ofReal (Kn h ..)]⟩
lemma PD {ι} (A:Finset ι) (q s:ι→ℝ) (c:ι→Space) (h:∀i∈A,0<s i) : 0≤∑i∈A,∑j∈A,q i*q j*K (s i+s j) (c j) (c i) := by
 have p (u:ℝ) (hu:0<u) : 0≤∑i∈A,∑j∈A,q i*q j*(π*G (s i+s j+u) (c j) (c i)) := by
  have e:=(I.sum fun i a=>I.sum fun j b=>((GG (add_pos (h i a) (half_pos hu)) (add_pos (h j b) (half_pos hu)) (c i) (c j)).mul π).mul (q i*q j)).2
  --> e : ∫ (x : Space), (fun x => ∑ i ∈ A, ∑ i_1 ∈ A, q i * q i_1 * (π * (G (s i + u / 2) (c i) x * G (s i_1 + u / 2) (c i_1) x))) x = ∑ i ∈ A, ∑ i_1 ∈ A, q i * q i_1 * (π * G (s i + u / 2 + (s i_1 + u / 2)) (c i_1) (c i))
  simp only [show ∀i j,s i+u/2+(s j+u/2)=s i+s j+u from fun _ _=>by ring] at e
  --> e : ∫ (x : Space), … = ∑ x ∈ A, ∑ x_1 ∈ A, q x * q x_1 * (π * G (s x + s x_1 + u) (c x_1) (c x))
  rw [←e];refine integral_nonneg fun x=>(mul_nonneg pi_pos.le (mul_self_nonneg (∑i∈A,q i*G (s i+u/2) (c i) x))).trans_eq ?_
  --> x : Space
  --> ⊢ π * ((∑ i ∈ A, q i * G (s i + u / 2) (c i) x) * ∑ i ∈ A, q i * G (s i + u / 2) (c i) x) = ∑ i ∈ A, ∑ i_1 ∈ A, q i * q i_1 * (π * (G (s i + u / 2) (c i) x * G (s i_1 + u / 2) (c i_1) x))
  rw [sum_mul_sum];simp only [mul_sum];congr! 2;/-> x✝¹ : ι;  a✝¹ : x✝¹ ∈ A;  x✝ : ι;  a✝ : x✝ ∈ A  ⊢ π * (q x✝¹ * G (s x✝¹ + u / 2) (c x✝¹) x * (q x✝ * G (s x✝ + u / 2) (c x✝) x)) = q x✝¹ * q x✝ * (π * (G (s x✝¹ + u / 2) (c x✝¹) x * G (s x✝ + u / 2) (c x✝) x)) -/ ring
 have k (i a j b):=KG (add_pos (h i a) (h j b)) (c j) (c i)
 --> k : ∀ i ∈ A, ∀ j ∈ A, IntegrableOn (fun u => π * G (s i + s j + u) (c j) (c i)) (Set.Ioi 0) volume ∧ ∫ (u : ℝ) in Set.Ioi 0, π * G (s i + s j + u) (c j) (c i) = K (s i + s j) (c j) (c i)
 refine (setIntegral_nonneg (μ:=volume) measurableSet_Ioi p).trans_eq ?_
 --> ⊢ ∫ (x : ℝ) in Set.Ioi 0, ∑ i ∈ A, ∑ j ∈ A, q i * q j * (π * G (s i + s j + x) (c j) (c i)) = …
 rw [integral_finset_sum _ fun i a=>integrable_finset_sum _ fun j b=>(k i a j b).1.const_mul _]
 --> ⊢ ∑ i ∈ A, ∫ (a : ℝ) in Set.Ioi 0, ∑ i_1 ∈ A, q i * q i_1 * (π * G (s i + s i_1 + a) (c i_1) (c i)) = …
 refine sum_congr rfl fun i a=>?_
 --> i : ι;  a : i ∈ A
 --> ⊢ ∫ (a : ℝ) in Set.Ioi 0, ∑ i_1 ∈ A, q i * q i_1 * (π * G (s i + s i_1 + a) (c i_1) (c i)) = ∑ j ∈ A, q i * q j * K (s i + s j) (c j) (c i)
 rw [integral_finset_sum _ fun j b=>(k i a j b).1.const_mul _]
 --> ⊢ ∑ i_1 ∈ A, ∫ (a : ℝ) in Set.Ioi 0, … = …
 exact sum_congr rfl fun j b=>by rw [integral_const_mul,(k i a j b).2]
abbrev ee (k:Fin 3):Space := EuclideanSpace.single k 1
abbrev ev (i:Fin 20) (k:Fin 3):X := Pi.single i (ee k)
lemma ld {E} [NormedAddCommGroup E] [NormedSpace ℝ E] {f:E→ℝ} (h:ContDiff ℝ (⊤:ℕ∞) f) (x v:E) : HasDerivAt (fun t:ℝ=>f (x+t•v)) (fderiv ℝ f x v) 0 := (h.differentiable (by simp) x).hasFDerivAt.hasLineDerivAt v
lemma nd (c x:Space) (k) : HasDerivAt (fun t:ℝ=>‖x+t•ee k-c‖^2) (2*(x k-c k)) 0 := by
 refine ((((hasDerivAt_id' (0:ℝ)).smul_const (ee k)).const_add x).sub_const c).norm_sq.congr_deriv ?_
 simp [EuclideanSpace.inner_single_right]
@[fun_prop] lemma Gc (s c) : ContDiff ℝ (⊤:ℕ∞) (G s c) := (((contDiff_id.sub contDiff_const).norm_sq ℝ).neg.div_const _).exp.div_const _
lemma Gd (s c x k) : HasDerivAt (fun t:ℝ=>G s c (x+t•ee k)) (-2/s*(x k-c k)*G s c x) 0 := by
 refine (((nd c x k).neg.div_const s).exp.div_const _).congr_deriv ?_
 --> ⊢ rexp ((-fun t => ‖x + t • ee k - c‖ ^ 2) 0 / s) * (-(2 * (x.ofLp k - c.ofLp k)) / s) / √(π * s) ^ 3 = -2 / s * (x.ofLp k - c.ofLp k) * G s c x
 simp [G,Numerics.gau];/-> ⊢ rexp (-‖x - c‖ ^ 2 / s) * (-(2 * (x.ofLp k - c.ofLp k)) / s) / √(π * s) ^ 3 = -2 / s * (x.ofLp k - c.ofLp k) * (rexp (-‖x - c‖ ^ 2 / s) / √(π * s) ^ 3) -/ ring
lemma mom {s} (h:0<s) (c:Space) (k) (a b:ℝ) : I (fun x:Space=>(x k-a)*(x k-b)*G s c x) (s/2+(c k-a)*(c k-b)) := by
 have z:=G1 h c
 --> z : I (G s c) 1
 have gc:=(Gc s c).continuous
 --> gc : Continuous (G s c)
 have i2 : Integrable fun x:Space=>(x k-c k)^2*G s c x := by
  refine ((G1 (s:=2*s) (by positivity) c).1.const_mul (2*s*√(π*(2*s))^3/√(π*s)^3)).mono' (Continuous.aestronglyMeasurable (by fun_prop)) (.of_forall fun x=>?_)
  --> x : Space
  --> ⊢ ‖(x.ofLp k - c.ofLp k) ^ 2 * G s c x‖ ≤ 2 * s * √(π * (2 * s)) ^ 3 / √(π * s) ^ 3 * G (2 * s) c x
  rw [norm_of_nonneg (mul_nonneg (sq_nonneg _) (Gn ..))]
  --> ⊢ (x.ofLp k - c.ofLp k) ^ 2 * G s c x ≤ 2 * s * √(π * (2 * s)) ^ 3 / √(π * s) ^ 3 * G (2 * s) c x
  have u:(x k-c k)^2≤‖x-c‖^2 := by rw [nsq];/-> ⊢ (x.ofLp k - c.ofLp k) ^ 2 ≤ ∑ k, (x.ofLp k - c.ofLp k) ^ 2 -/ exact single_le_sum (fun i _=>sq_nonneg (x i-c i)) (mem_univ k)
  have v:‖x-c‖^2/(2*s)≤exp (‖x-c‖^2/(2*s)) := by linarith [add_one_le_exp (‖x-c‖^2/(2*s))]
  rw [div_le_iff₀ (by positivity)] at v
  --> v : ‖x - c‖ ^ 2 ≤ rexp (‖x - c‖ ^ 2 / (2 * s)) * (2 * s)
  refine (mul_le_mul_of_nonneg_right (u.trans v) (Gn ..)).trans_eq ?_
  --> ⊢ rexp (‖x - c‖ ^ 2 / (2 * s)) * (2 * s) * G s c x = 2 * s * √(π * (2 * s)) ^ 3 / √(π * s) ^ 3 * G (2 * s) c x
  unfold G Numerics.gau
  --> ⊢ … * (rexp (-‖x - c‖ ^ 2 / s) / √(π * s) ^ 3) = … * (rexp (-‖x - c‖ ^ 2 / (2 * s)) / √(π * (2 * s)) ^ 3)
  rw [show -‖x-c‖^2/(2*s)=‖x-c‖^2/(2*s)+ -‖x-c‖^2/s by ring,exp_add];/-> ⊢ … = … * (rexp (‖x - c‖ ^ 2 / (2 * s)) * rexp (-‖x - c‖ ^ 2 / s) / √(π * (2 * s)) ^ 3) -/ field_simp
 have i1 : Integrable fun x:Space=>(x k-c k)*G s c x := by
  refine (i2.add z.1).mono' (Continuous.aestronglyMeasurable (by fun_prop)) (.of_forall fun x=>?_)
  --> x : Space
  --> ⊢ ‖(x.ofLp k - c.ofLp k) * G s c x‖ ≤ ((fun x => (x.ofLp k - c.ofLp k) ^ 2 * G s c x) + G s c) x
  rw [norm_mul,norm_of_nonneg (Gn ..),Pi.add_apply,←add_one_mul]
  --> ⊢ ‖x.ofLp k - c.ofLp k‖ * G s c x ≤ ((x.ofLp k - c.ofLp k) ^ 2 + 1) * G s c x
  exact mul_le_mul_of_nonneg_right (abs_le.2 ⟨by nlinarith [sq_nonneg (x k-c k+1)],by nlinarith [sq_nonneg (x k-c k-1)]⟩) (Gn ..)
 let d:=2*c k-a-b
 have j : Integrable fun x:Space=>(x k-c k+d)*(-2/s*(x k-c k)*G s c x) := ((i2.add (i1.const_mul d)).const_mul (-2/s)).congr (.of_forall fun x=>by simp only [Pi.add_apply];/-> x : Space  ⊢ -2 / s * ((x.ofLp k - c.ofLp k) ^ 2 * G s c x + d * ((x.ofLp k - c.ofLp k) * G s c x)) = (x.ofLp k - c.ofLp k + d) * (-2 / s * (x.ofLp k - c.ofLp k) * G s c x) -/ ring)
 have e := integral_bilinear_hasLineDerivAt_right_eq_neg_left_of_integrable (μ:=volume) (B:=ContinuousLinearMap.mul ℝ ℝ) (f:=fun x:Space=>x k-c k+d) (f':=fun _=>1) (g:=G s c) (g':=fun x=>-2/s*(x k-c k)*G s c x) (v:=ee k) (z.1.const_mul 1) j ((i1.add (z.1.const_mul d)).congr (.of_forall fun x=>(add_mul _ _ _).symm)) (fun x _=>by simpa [HasLineDerivAt] using (hasDerivAt_id' (0:ℝ)).const_add (x k)) (fun x _=>Gd s c x k)
 --> e : ∫ (x : Space), ((ContinuousLinearMap.mul ℝ ℝ) (x.ofLp k - c.ofLp k + d)) (-2 / s * (x.ofLp k - c.ofLp k) * G s c x) = -∫ (x : Space), ((ContinuousLinearMap.mul ℝ ℝ) 1) (G s c x)
 simp only [ContinuousLinearMap.mul_apply',one_mul,z.2] at e
 --> e : ∫ (x : Space), (x.ofLp k - c.ofLp k + d) * (-2 / s * (x.ofLp k - c.ofLp k) * G s c x) = -1
 exact ((I.mul ⟨j,e⟩ (-s/2)).add (z.mul ((c k-a)*(c k-b)))).to (fun x=>by simp only [d];field_simp;ring) (by ring)
lemma GT {s t} (h:0<s) (l:0<t) (a b:Space) (k) : I (fun x:Space=>(-2/s*(x k-a k)*G s a x)*(-2/t*(x k-b k)*G t b x)) (G (s+t) b a*(2/(s+t)-4*(a k-b k)^2/(s+t)^2)) := by
 refine ((mom (s:=s*t/(s+t)) (by positivity) (mid s t a b) k (a k) (b k)).mul (4/s/t*G (s+t) b a)).to (fun x=>?_) ?_
 --> x : Space
 --> ⊢ … = 4 / s / t * G (s + t) b a * ((x.ofLp k - a.ofLp k) * (x.ofLp k - b.ofLp k) * G (s * t / (s + t)) (mid s t a b) x)
 · linear_combination 4/s/t*(x k-a k)*(x k-b k)*Gm h l a b x
 --> ⊢ 4 / s / t * G (s + t) b a * (s * t / (s + t) / 2 + ((mid s t a b).ofLp k - a.ofLp k) * ((mid s t a b).ofLp k - b.ofLp k)) = G (s + t) b a * …
 · simp [mid];field_simp;/-> ⊢ 4 * G (s + t) b a * (s * t * (s + t) + 2 * (t * a.ofLp k + s * b.ofLp k - (s + t) * a.ofLp k) * (t * a.ofLp k + s * b.ofLp k - (s + t) * b.ofLp k)) = s * t * G (s + t) b a * 2 * ((s + t) * 2 - 4 * (a.ofLp k - b.ofLp k) ^ 2) -/ ring
def vec (f:ℕ→ℝ):Space := WithLp.toLp 2 fun k=>f k
lemma vsq (f g) : ‖vec f-vec g‖^2=∑k∈range 3,(f k-g k)^2 := by rw [nsq,Finset.sum_range];rfl
open Numerics (Z nr)
def ce (a) := vec (Numerics.C a)
def V (x:X) := ∑i,(∑j∈Iio i,1/‖x i-x j‖-∑a∈range 12,Z a*(1/‖x i-ce a‖))+nr
lemma Ve (x) : particles.potential x=V x := by
 have n:nuclei=[(7,ce 0),(5,ce 1),(3,ce 2),(3,ce 3),(3,ce 4)] := by
  simp only [nuclei,List.cons.injEq,Prod.mk.injEq,true_and,and_true]
  --> ⊢ !₂[-1.125, 1e-3, 0] = ce 0 ∧ !₂[1.317, -19e-3, 0] = ce 1 ∧ !₂[-2.577, -3.118, 0] = ce 2 ∧ !₂[-2.379, 3.213, 0] = ce 3 ∧ !₂[5.388, -65e-3, 0] = ce 4
  refine ⟨?_,?_,?_,?_,?_⟩ <;> ext k <;> fin_cases k <;> simp [ce,vec,Numerics.C]
 have c:(![-1,-1,-1,-1,-1,-1,-1,-1,-1,-1,-1,-1,-1,-1,-1,-1,-1,-1,-1,-1]:Fin 20→ℝ)=fun _=> -1 := by ext i;/-> i : Fin (Nat.succ 19)  ⊢ ![-1, -1, -1, -1, -1, -1, -1, -1, -1, -1, -1, -1, -1, -1, -1, -1, -1, -1, -1, -1] i = -1 -/ fin_cases i <;> rfl
 --> c : ![-1, -1, -1, -1, -1, -1, -1, -1, -1, -1, -1, -1, -1, -1, -1, -1, -1, -1, -1, -1] = fun x => -1
 simp only [particles,moving,c,V,n]
 --> ⊢ ∑ x_1, (∑ x_2 < x_1, -1 * -1 / ‖x x_1 - x x_2‖ + (List.map (fun n => -1 * n.1 / ‖x x_1 - n.2‖) [(7, ce 0), (5, ce 1), (3, ce 2), (3, ce 3), (3, ce 4)]).sum) + nuclearRepulsion [(7, ce 0), (5, ce 1), (3, ce 2), (3, ce 3), (3, ce 4)] = ∑ i, (∑ j < i, 1 / ‖x i - x j‖ - ∑ a ∈ range 12, Z a * (1 / ‖x i - ce a‖)) + nr
 congr 1
 --> ⊢ ∑ x_1, (∑ x_2 < x_1, -1 * -1 / ‖x x_1 - x x_2‖ + (List.map (fun n => -1 * n.1 / ‖x x_1 - n.2‖) [(7, ce 0), (5, ce 1), (3, ce 2), (3, ce 3), (3, ce 4)]).sum) = ∑ i, (∑ j < i, 1 / ‖x i - x j‖ - ∑ a ∈ range 12, Z a * (1 / ‖x i - ce a‖))
 · refine sum_congr rfl fun i _=>?_
   --> i : Fin 20;  x✝ : i ∈ univ
   --> ⊢ ∑ x_1 < i, -1 * -1 / ‖x i - x x_1‖ + (List.map (fun n => -1 * n.1 / ‖x i - n.2‖) …).sum = ∑ j < i, 1 / ‖x i - x j‖ - …
   simp [sum_range_succ,Z];/-> ⊢ ∑ x_1 < i, ‖x i - x x_1‖⁻¹ + (-7 / ‖x i - ce 0‖ + (-5 / ‖x i - ce 1‖ + (-3 / ‖x i - ce 2‖ + (-3 / ‖x i - ce 3‖ + -3 / ‖x i - ce 4‖)))) = ∑ x_1 < i, ‖x i - x x_1‖⁻¹ - (7 * ‖x i - ce 0‖⁻¹ + 5 * ‖x i - ce 1‖⁻¹ + 3 * ‖x i - ce 2‖⁻¹ + 3 * ‖x i - ce 3‖⁻¹ + 3 * ‖x i - ce 4‖⁻¹) -/ ring
 --> ⊢ nuclearRepulsion [(7, ce 0), (5, ce 1), (3, ce 2), (3, ce 3), (3, ce 4)] = nr
 · simp only [nr,←vsq,sqrt_sq (norm_nonneg _)]
   --> ⊢ … = ∑ x ∈ range 5, ∑ x_1 ∈ range x, Z x * Z x_1 / ‖vec (Numerics.C x_1) - vec (Numerics.C x)‖
   simp [sum_range_succ,Z,nuclearRepulsion,ce];ring
lemma Ee (f) : particles.energy f=∫x,(∑i,∑k,fderiv ℝ f x (ev i k)^2/2)+V x*f x^2 := by
 have m (i):particles.mass i=1 := by fin_cases i <;> rfl
 simp only [Particles.energy,kinetic,m,Ve,mul_one]
lemma tri (f:Fin 20→Fin 20→ℝ) (h:∀i j,f i j=f j i) : ∑i,∑j,f i j=2*∑i,∑j∈Iio i,f i j+∑i,f i i := …  -- left out, as it's much like another proof
end W
end
noncomputable section
namespace W
open MeasureTheory Real Finset Filter Topology
open Numerics (Z nr uc us up uw ut uq un uk uv uj ud UB)
def orb (i:ℕ) (x:Space) := ∑a∈range 12,uc i a*G (us i a) (vec (up i a)) x
def od (i:ℕ) (k:Fin 3) (x:Space) := ∑a∈range 12,uc i a*(-2/us i a*(x k-vec (up i a) k)*G (us i a) (vec (up i a)) x)
class U : Prop where
 s : ∀i:Fin 20,∀a∈range 12,0<us i a
 n : ∀i:Fin 20,0<un i
variable [U]
lemma osq (i:Fin 20) (x) : orb i x^2=∑a∈range 12,∑b∈range 12,uw i a b*G (ut i a b) (vec (uq i a b)) x := by
 rw [sq,orb,sum_mul_sum];refine sum_congr rfl fun a h=>sum_congr rfl fun b k=>?_
 --> a : ℕ;  h : a ∈ range 12;  b : ℕ;  k : b ∈ range 12
 --> ⊢ uc (↑i) a * G (us (↑i) a) (vec (up (↑i) a)) x * (uc (↑i) b * G (us (↑i) b) (vec (up (↑i) b)) x) = …
 rw [mul_mul_mul_comm,Gm (U.s i a h) (U.s i b k),←mul_assoc,G,vsq]
 --> ⊢ uc (↑i) a * uc (↑i) b * Numerics.gau (us (↑i) a + us (↑i) b) (∑ k ∈ range 3, (up (↑i) a k - up (↑i) b k) ^ 2) * G (us (↑i) a * us (↑i) b / (us (↑i) a + us (↑i) b)) (mid (us (↑i) a) (us (↑i) b) (vec (up (↑i) a)) (vec (up (↑i) b))) x = …
 congr 2;ext k;simp [mid,vec,uq];/-> k : Fin 3  ⊢ (us (↑i) a + us (↑i) b)⁻¹ * (us (↑i) b * up (↑i) a ↑k) + (us (↑i) a + us (↑i) b)⁻¹ * (us (↑i) a * up (↑i) b ↑k) = (us (↑i) b * up (↑i) a ↑k + us (↑i) a * up (↑i) b ↑k) / (us (↑i) a + us (↑i) b) -/ ring
lemma utp (i:Fin 20) {a b} (h:a∈range 12) (k:b∈range 12) : 0<ut i a b := by
 have:=U.s i a h;have:=U.s i b k;unfold ut;/-> this✝ : 0 < us (↑i) a;  this : 0 < us (↑i) b  ⊢ 0 < us (↑i) a * us (↑i) b / (us (↑i) a + us (↑i) b) -/ positivity
lemma oi (i:Fin 20) {f:Space→ℝ} {v:ℝ→Space→ℝ} (h:∀s,0<s→∀c,I (fun x=>G s c x*f x) (v s c)) : I (fun x=>orb i x^2*f x) (∑a∈range 12,∑b∈range 12,uw i a b*v (ut i a b) (vec (uq i a b))) := by
 simp only [osq,sum_mul,mul_assoc]
 --> ⊢ I (fun x => ∑ x_1 ∈ range 12, ∑ x_2 ∈ range 12, uw (↑i) x_1 x_2 * (G (ut (↑i) x_1 x_2) (vec (uq (↑i) x_1 x_2)) x * f x)) …
 exact I.sum fun a p=>I.sum fun b q=>(h _ (utp i p q) _).mul _
def o (i:Fin 20) (x) := orb i x/√(un i)
def o' (i:Fin 20) (k x) := od i k x/√(un i)
@[fun_prop] lemma oc (i) : ContDiff ℝ (⊤:ℕ∞) (o i) := by unfold o orb;/-> ⊢ ContDiff ℝ ↑⊤ fun x => (∑ a ∈ range 12, uc (↑i) a * G (us (↑i) a) (vec (up (↑i) a)) x) / √(un ↑i) -/ fun_prop
@[fun_prop] lemma oc' (i) : Continuous (o i) := (oc i).continuous
lemma dsq (i:Fin 20) (t:ℝ) : (t/√(un i))^2=(un i)⁻¹*t^2 := by rw [div_pow,sq_sqrt (U.n i).le];/-> ⊢ t ^ 2 / un ↑i = (un ↑i)⁻¹ * t ^ 2 -/ ring
lemma o1 (i) : I (fun x=>o i x^2) 1 :=
 ((oi i (f:=fun _=>1) (v:=fun _ _=>1) fun s h c=>by simpa using G1 h c).mul (un i)⁻¹).to (fun x=>by rw [o,dsq,mul_one]) (by simp only [mul_one];/-> ⊢ (un ↑i)⁻¹ * ∑ x ∈ range 12, ∑ x_1 ∈ range 12, uw (↑i) x x_1 = 1 -/ exact inv_mul_cancel₀ (U.n i).ne')
lemma oV (i a) : I (fun x=>o i x^2*(1/‖x-ce a‖)) (uv i a/un i) :=
 ((oi i fun s h c=>GC h c (ce a)).mul (un i)⁻¹).to (fun x=>by rw [o,dsq,mul_assoc]) (by simp only [K,ce,vsq,uv,inv_mul_eq_div])
lemma oT (i) : I (fun x=>∑k,o' i k x^2) (uk i/un i) := by
 simp only [o',dsq,←mul_sum];rw [div_eq_inv_mul,uk,Finset.sum_range]
 --> ⊢ I (fun x => (un ↑i)⁻¹ * ∑ i_1, od (↑i) i_1 x ^ 2) ((un ↑i)⁻¹ * ∑ i_1, ∑ a ∈ range 12, ∑ b ∈ range 12, uw (↑i) a b * (2 / (us (↑i) a + us (↑i) b) - 4 * (up (↑i) a ↑i_1 - up (↑i) b ↑i_1) ^ 2 / (us (↑i) a + us (↑i) b) ^ 2))
 refine I.mul (I.sum fun k _=>?_) _
 --> k : Fin 3;  x✝ : k ∈ univ
 --> ⊢ I (fun x => od (↑i) k x ^ 2) (∑ a ∈ range 12, ∑ b ∈ range 12, uw (↑i) a b * (2 / (us (↑i) a + us (↑i) b) - 4 * (up (↑i) a ↑k - up (↑i) b ↑k) ^ 2 / (us (↑i) a + us (↑i) b) ^ 2))
 simp only [sq (od _ _ _)];simp only [od,sum_mul_sum]
 --> ⊢ I (fun x => ∑ i_1 ∈ range 12, ∑ j ∈ range 12, uc (↑i) i_1 * (-2 / us (↑i) i_1 * (x.ofLp k - (vec (up (↑i) i_1)).ofLp k) * G (us (↑i) i_1) (vec (up (↑i) i_1)) x) * (uc (↑i) j * (-2 / us (↑i) j * (x.ofLp k - (vec (up (↑i) j)).ofLp k) * G (us (↑i) j) (vec (up (↑i) j)) x))) …
 refine I.sum fun a p=>I.sum fun b q=>((GT (U.s i a p) (U.s i b q) (vec (up i a)) (vec (up i b)) k).mul (uc i a*uc i b)).to (fun x=>by ring) ?_
 --> a : ℕ;  p : a ∈ range 12;  b : ℕ;  q : b ∈ range 12
 --> ⊢ uc (↑i) a * uc (↑i) b * (G (us (↑i) a + us (↑i) b) (vec (up (↑i) b)) (vec (up (↑i) a)) * (2 / (us (↑i) a + us (↑i) b) - 4 * ((vec (up (↑i) a)).ofLp k - (vec (up (↑i) b)).ofLp k) ^ 2 / (us (↑i) a + us (↑i) b) ^ 2)) = …
 rw [G,vsq,←mul_assoc];/-> ⊢ uc (↑i) a * uc (↑i) b * Numerics.gau (us (↑i) a + us (↑i) b) (∑ k ∈ range 3, (up (↑i) a k - up (↑i) b k) ^ 2) * … = … -/ rfl
lemma oJ (i j) : I (fun p:Space×Space=>o i p.1^2*o j p.2^2*(1/‖p.1-p.2‖)) (uj i j/(un i*un j)) := by
 have a := (oi i (f:=fun x=>∑a∈range 12,∑b∈range 12,uw j a b*K (ut j a b) (vec (uq j a b)) x) (v:=fun s c=>∑a∈range 12,∑b∈range 12,uw j a b*K (s+ut j a b) (vec (uq j a b)) c) fun s h c=>by
  --> s : ℝ;  h : 0 < s;  c : Space
  --> ⊢ I (fun x => G s c x * ∑ a ∈ range 12, ∑ b ∈ range 12, uw (↑j) a b * K (ut (↑j) a b) (vec (uq (↑j) a b)) x) (∑ a ∈ range 12, ∑ b ∈ range 12, uw (↑j) a b * K (s + ut (↑j) a b) (vec (uq (↑j) a b)) c)
  simp only [mul_sum,mul_left_comm (G _ _ _)]
  --> ⊢ I (fun x => ∑ x_1 ∈ range 12, ∑ x_2 ∈ range 12, uw (↑j) x_1 x_2 * (G s c x * K (ut (↑j) x_1 x_2) (vec (uq (↑j) x_1 x_2)) x)) …
  exact I.sum fun a p=>I.sum fun b q=>(GK h (utp j p q) _ _).mul _).mul (un i*un j)⁻¹
 --> a : I (fun x => (un ↑i * un ↑j)⁻¹ * (orb (↑i) x ^ 2 * ∑ a ∈ range 12, ∑ b ∈ range 12, uw (↑j) a b * K (ut (↑j) a b) (vec (uq (↑j) a b)) x)) ((un ↑i * un ↑j)⁻¹ * ∑ a ∈ range 12, ∑ b ∈ range 12, uw (↑i) a b * ∑ a_1 ∈ range 12, ∑ b_1 ∈ range 12, uw (↑j) a_1 b_1 * K (ut (↑i) a b + ut (↑j) a_1 b_1) (vec (uq (↑j) a_1 b_1)) (vec (uq (↑i) a b)))
 have b := fub (ν:=volume) (f:=fun p:Space×Space=>o i p.1^2*o j p.2^2*(1/‖p.1-p.2‖)) (by fun_prop) (fun _=>by positivity) (.of_forall fun x=>by
  --> x : Space
  --> ⊢ Integrable (fun y => o i (x, y).1 ^ 2 * o j (x, y).2 ^ 2 * (1 / ‖(x, y).1 - (x, y).2‖)) volume ∧ ∫ (y : Space), o i (x, y).1 ^ 2 * o j (x, y).2 ^ 2 * (1 / ‖(x, y).1 - (x, y).2‖) = (un ↑i * un ↑j)⁻¹ * (orb (↑i) x ^ 2 * ∑ a ∈ range 12, ∑ b ∈ range 12, uw (↑j) a b * K (ut (↑j) a b) (vec (uq (↑j) a b)) x)
  exact ((oi j fun s h c=>GC h c x).mul (o i x^2/un j)).to (fun y=>by simp only [o,dsq,norm_sub_rev x];ring) (by simp only [Ks _ x,o,dsq];ring)) a.1
 --> b : Integrable (fun p => o i p.1 ^ 2 * o j p.2 ^ 2 * (1 / ‖p.1 - p.2‖)) (volume.prod volume) ∧ ∫ (x : Space × Space), o i x.1 ^ 2 * o j x.2 ^ 2 * (1 / ‖x.1 - x.2‖) ∂volume.prod volume = ∫ (x : Space), (un ↑i * un ↑j)⁻¹ * (orb (↑i) x ^ 2 * ∑ a ∈ range 12, ∑ b ∈ range 12, uw (↑j) a b * K (ut (↑j) a b) (vec (uq (↑j) a b)) x) ∂volume
 exact ⟨b.1,b.2.trans (a.2.trans (by simp only [K,vsq,uj,inv_mul_eq_div]))⟩
lemma Ip {n} {f:Fin n→Space→ℝ} {a:Fin n→ℝ} (h:∀i,I (f i) (a i)) : I (fun x:Fin n→Space=>∏i,f i (x i)) (∏i,a i) :=
 ⟨Integrable.fintype_prod fun i=>(h i).1,by rw [integral_fintype_prod_volume_eq_prod];/-> ⊢ ∏ i, ∫ (x : Space), f i x = ∏ i, a i -/ simp only [(h _).2]⟩
lemma Ione {n} {f:Fin n→Space→ℝ} (h:∀i,I (f i) 1) (i) {g:Space→ℝ} {a} (k:I g a) : I (fun x:Fin n→Space=>g (x i)*∏j∈univ.erase i,f j (x j)) a := by
 refine (Ip (f:=fun j=>if j=i then g else f j) (a:=fun j=>if j=i then a else 1) fun j=>by split_ifs;exact k;exact h j).to (fun x=>?_) (by simp)
 --> x : Fin n → Space
 --> ⊢ g (x i) * ∏ j ∈ univ.erase i, f j (x j) = ∏ i_1, (if i_1 = i then g else f i_1) (x i_1)
 rw [←mul_prod_erase _ _ (mem_univ i),if_pos rfl];congr 1
 --> ⊢ ∏ j ∈ univ.erase i, f j (x j) = ∏ x_1 ∈ univ.erase i, (if x_1 = i then g else f x_1) (x x_1)
 exact prod_congr rfl fun j h=>by rw [if_neg (ne_of_mem_erase h)]
lemma Ione' {n} {f:Fin n→Space→ℝ} (h:∀i,I (f i) 1) (i) {g:Space→ℝ} {a} (k:I (fun x=>f i x*g x) a) : I (fun x:Fin n→Space=>g (x i)*∏j,f j (x j)) a :=
 (Ione h i k).to (fun x=>by rw [←mul_prod_erase _ _ (mem_univ i)];ring) rfl
def P (x:X) := ∏i,o i (x i)
def P' (i k) (x:X) := o' i k (x i)*∏j∈univ.erase i,o j (x j)
lemma P1 : I (fun x=>P x^2) 1 := (Ip o1).to (fun x=>by rw [P,prod_pow]) (by simp)
lemma PJ (i j:Fin 20) (h:j≠i) : I (fun x:X=>1/‖x i-x j‖*P x^2) (uj i j/(un i*un j)) := by
 obtain ⟨j,rfl⟩:=Fin.exists_succAbove_eq h
 --> j : Fin 19;  h : i.succAbove j ≠ i
 --> ⊢ I (fun x => 1 / ‖x i - x (i.succAbove j)‖ * P x ^ 2) (uj ↑i ↑(i.succAbove j) / (un ↑i * un ↑(i.succAbove j)))
 have a:=oJ i (i.succAbove j)
 --> a : I (fun p => o i p.1 ^ 2 * o (i.succAbove j) p.2 ^ 2 * (1 / ‖p.1 - p.2‖)) (uj ↑i ↑(i.succAbove j) / (un ↑i * un ↑(i.succAbove j)))
 have b:=fub (ν:=volume) (f:=fun p:Space×(Fin 19→Space)=>(o i p.1^2*(1/‖p.1-p.2 j‖))*∏l,o (i.succAbove l) (p.2 l)^2) (by fun_prop) (fun _=>by positivity) (by
  --> ⊢ ∀ᵐ (x : Space), Integrable (fun y => o i (x, y).1 ^ 2 * (1 / ‖(x, y).1 - (x, y).2 j‖) * ∏ l, o (i.succAbove l) ((x, y).2 l) ^ 2) volume ∧ ∫ (y : Fin 19 → Space), o i (x, y).1 ^ 2 * (1 / ‖(x, y).1 - (x, y).2 j‖) * ∏ l, o (i.succAbove l) ((x, y).2 l) ^ 2 = ∫ (y : Space), o i (x, y).1 ^ 2 * o (i.succAbove j) (x, y).2 ^ 2 * (1 / ‖(x, y).1 - (x, y).2‖)
  filter_upwards [a.1.prod_right_ae] with x h
  --> x : Space;  h : Integrable (fun y => o i x ^ 2 * o (i.succAbove j) y ^ 2 * (1 / ‖x - y‖)) volume
  --> ⊢ Integrable (fun y => o i x ^ 2 * (1 / ‖x - y j‖) * ∏ l, o (i.succAbove l) (y l) ^ 2) volume ∧ ∫ (y : Fin 19 → Space), o i x ^ 2 * (1 / ‖x - y j‖) * ∏ l, o (i.succAbove l) (y l) ^ 2 = ∫ (y : Space), o i x ^ 2 * o (i.succAbove j) y ^ 2 * (1 / ‖x - y‖)
  exact Ione' (fun l=>o1 (i.succAbove l)) j (g:=fun y=>o i x^2*(1/‖x-y‖)) (I.to ⟨h,rfl⟩ (fun y=>by ring) rfl)) a.1.integral_prod_left
 --> b : Integrable (fun p => o i p.1 ^ 2 * (1 / ‖p.1 - p.2 j‖) * ∏ l, o (i.succAbove l) (p.2 l) ^ 2) (volume.prod volume) ∧ ∫ (x : Space × (Fin 19 → Space)), o i x.1 ^ 2 * (1 / ‖x.1 - x.2 j‖) * ∏ l, o (i.succAbove l) (x.2 l) ^ 2 ∂volume.prod volume = ∫ (x : Space), ∫ (y : Space), o i (x, y).1 ^ 2 * o (i.succAbove j) (x, y).2 ^ 2 * (1 / ‖(x, y).1 - (x, y).2‖) ∂volume
 have m:=volume_preserving_piFinSuccAbove (fun _:Fin 20=>Space) i
 --> m : MeasurePreserving (⇑(MeasurableEquiv.piFinSuccAbove (fun x => Space) i)) volume volume
 refine I.to ⟨m.integrable_comp_of_integrable b.1,(m.integral_comp' _).trans b.2⟩ (fun x=>?_) ((integral_prod _ a.1).symm.trans a.2)
 --> x : X
 --> ⊢ … = ((fun p => o i p.1 ^ 2 * (1 / ‖p.1 - p.2 j‖) * ∏ l, o (i.succAbove l) (p.2 l) ^ 2) ∘ ⇑(MeasurableEquiv.piFinSuccAbove (fun x => Space) i)) x
 change _=o i (x i)^2*(1/‖x i-x (i.succAbove j)‖)*∏l,o (i.succAbove l) (x (i.succAbove l))^2
 --> ⊢ … = o i (x i) ^ 2 * (1 / ‖x i - x (i.succAbove j)‖) * ∏ l, o (i.succAbove l) (x (i.succAbove l)) ^ 2
 rw [P,←prod_pow,Fin.prod_univ_succAbove _ i];/-> ⊢ 1 / ‖x i - x (i.succAbove j)‖ * (o i (x i) ^ 2 * ∏ i_1, o (i.succAbove i_1) (x (i.succAbove i_1)) ^ 2) = … -/ ring
lemma PT : I (fun x=>∑i,∑k,P' i k x^2/2) (∑i∈range 20,uk i/un i/2) := by
 rw [Finset.sum_range];refine I.sum fun i _=>((Ione o1 i (oT i)).mul (1/2)).to (fun x=>?_) (by ring)
 --> i : Fin 20;  x✝ : i ∈ univ;  x : Fin 20 → Space
 --> ⊢ ∑ k, P' i k x ^ 2 / 2 = 1 / 2 * ((∑ k, o' i k (x i) ^ 2) * ∏ j ∈ univ.erase i, o j (x j) ^ 2)
 simp only [P',prod_pow,Fin.sum_univ_three];/-> ⊢ (o' i 0 (x i) * ∏ j ∈ univ.erase i, o j (x j)) ^ 2 / 2 + (o' i 1 (x i) * ∏ j ∈ univ.erase i, o j (x j)) ^ 2 / 2 + (o' i 2 (x i) * ∏ j ∈ univ.erase i, o j (x j)) ^ 2 / 2 = 1 / 2 * ((o' i 0 (x i) ^ 2 + o' i 1 (x i) ^ 2 + o' i 2 (x i) ^ 2) * (∏ j ∈ univ.erase i, o j (x j)) ^ 2) -/ ring
lemma PV : I (fun x=>V x*P x^2) (UB-∑i∈range 20,uk i/un i/2) := by
 rw [UB,add_sub_cancel_left,Finset.sum_range]
 --> ⊢ I (fun x => V x * P x ^ 2) (∑ i, (∑ j ∈ range ↑i, uj (↑i) j / (un ↑i * un j) - ∑ a ∈ range 12, Z a * (uv (↑i) a / un ↑i)) + nr)
 simp only [V,add_mul,sum_mul,sub_mul,mul_assoc]
 --> ⊢ I (fun x => ∑ x_1, (∑ i < x_1, 1 / ‖x x_1 - x i‖ * P x ^ 2 - ∑ x_2 ∈ range 12, Z x_2 * (1 / ‖x x_1 - ce x_2‖ * P x ^ 2)) + nr * P x ^ 2) …
 refine I.add (I.sum fun i _=>I.sub ?_ (I.sum fun a _=>I.mul ?_ _)) (by simpa using P1.mul nr)
 --> i : Fin 20;  x✝ : i ∈ univ
 --> ⊢ I (fun x => ∑ i_1 < i, 1 / ‖x i - x i_1‖ * P x ^ 2) (∑ j ∈ range ↑i, uj (↑i) j / (un ↑i * un j))
 · rw [←Nat.Iio_eq_range,←Fin.map_valEmbedding_Iio,sum_map]
   --> ⊢ I … (∑ x < i, uj (↑i) (Fin.valEmbedding x) / (un ↑i * un (Fin.valEmbedding x)))
   exact I.sum fun j h=>PJ i j (mem_Iio.1 h).ne
 --> i : Fin 20;  x✝¹ : i ∈ univ;  a : ℕ;  x✝ : a ∈ range 12
 --> ⊢ I (fun x => 1 / ‖x i - ce a‖ * P x ^ 2) (uv (↑i) a / un ↑i)
 · simpa only [P,prod_pow] using Ione' o1 i (oV i a)
lemma pd {f:Fin 20→Space→ℝ} {x:X} {i k d} (h:HasDerivAt (fun t:ℝ=>f i (x i+t•ee k)) d 0) : HasDerivAt (fun t:ℝ=>∏j,f j ((x+t•ev i k) j)) (d*∏j∈univ.erase i,f j (x j)) 0 := by
 refine (h.mul_const _).congr_of_eventuallyEq (.of_forall fun t=>?_)
 --> t : ℝ
 --> ⊢ (fun t => ∏ j, f j ((x + t • ev i k) j)) t = (fun y => f i (x i + y • ee k) * ∏ j ∈ univ.erase i, f j (x j)) t
 dsimp only;rw [←mul_prod_erase _ _ (mem_univ i)];congr 1
 --> ⊢ f i ((x + t • ev i k) i) = f i (x i + t • ee k)
 · simp
 --> ⊢ ∏ x_1 ∈ univ.erase i, f x_1 ((x + t • ev i k) x_1) = ∏ j ∈ univ.erase i, f j (x j)
 · exact prod_congr rfl fun j h=>by simp [ev,ne_of_mem_erase h]
lemma Pd (x i k) : HasDerivAt (fun t:ℝ=>P (x+t•ev i k)) (P' i k x) 0 :=
 pd (f:=o) ((HasDerivAt.fun_sum fun a _=>(Gd _ _ _ _).const_mul _).div_const _)
lemma Pz : Tendsto P (cocompact X) (𝓝 0) := by
 have t (i):Tendsto (o i) (cocompact _) (𝓝 0) := by
  have g (a) (h:a∈range 12) (c):Tendsto (G (us i a) c) (cocompact _) (𝓝 0) := by
   have := (tendsto_exp_atBot.comp ((tendsto_neg_atTop_atBot.comp ((tendsto_pow_atTop two_ne_zero).comp (tendsto_dist_right_cocompact_atTop c))).atBot_div_const (U.s i a h))).div_const (√(π*us i a)^3)
   --> this : Tendsto (fun a_1 => (rexp ∘ fun x => (Neg.neg ∘ (fun x => x ^ 2) ∘ fun x => dist x c) x / us (↑i) a) a_1 / √(π * us (↑i) a) ^ 3) (cocompact Space) (𝓝 (0 / √(π * us (↑i) a) ^ 3))
   rw [zero_div] at this;/-> this : Tendsto … (cocompact Space) (𝓝 0) -/ exact this
  --> g : ∀ a ∈ range 12, ∀ (c : Space), Tendsto (G (us (↑i) a) c) (cocompact Space) (𝓝 0)
  have := (tendsto_finset_sum _ fun a h=>(g a h (vec (up i a))).const_mul (uc i a)).div_const √(un i)
  --> this : Tendsto (fun a => (∑ c ∈ range 12, uc (↑i) c * G (us (↑i) c) (vec (up (↑i) c)) a) / √(un ↑i)) (cocompact Space) (𝓝 ((∑ c ∈ range 12, uc (↑i) c * 0) / √(un ↑i)))
  simp only [mul_zero,sum_const_zero,zero_div] at this;exact this
 --> t : ∀ (i : Fin 20), Tendsto (o i) (cocompact Space) (𝓝 0)
 have b (i):∃B,∀x,‖o i x‖≤B := ⟨_,(ZeroAtInftyContinuousMap.toBCF ⟨⟨o i,oc' i⟩,t i⟩).norm_coe_le_norm⟩
 choose B b using b
 --> B : Fin 20 → ℝ;  b : ∀ (i : Fin 20) (x : Space), ‖o i x‖ ≤ B i
 rw [←coprodᵢ_cocompact,Filter.coprodᵢ,tendsto_iSup];intro i
 --> i : Fin 20  ⊢ Tendsto P (comap (Function.eval i) (cocompact Space)) (𝓝 0)
 unfold P;simp only [←mul_prod_erase _ _ (mem_univ i)]
 --> ⊢ Tendsto (fun x => o i (x i) * ∏ i ∈ univ.erase i, o i (x i)) (comap (Function.eval i) (cocompact Space)) (𝓝 0)
 refine ((t i).comp tendsto_comap).zero_mul_isBoundedUnder_le (isBoundedUnder_of ⟨∏j∈univ.erase i,B j,fun x=>?_⟩)
 --> x : X  ⊢ ((fun x => ‖x‖) ∘ fun x => ∏ i ∈ univ.erase i, o i (x i)) x ≤ ∏ j ∈ univ.erase i, B j
 simp only [Function.comp,norm_prod];gcongr with j;/-> j : Fin 20;  a✝ : j ∈ univ.erase i  ⊢ ‖o j (x j)‖ ≤ B j -/ apply b
abbrev Pe := Equiv.Perm (Fin 20)
@[irreducible] def al : Finset Pe := univ
lemma alm (s) : s∈al := by unfold al;/-> ⊢ s ∈ univ -/ exact mem_univ _
def sy (f:X→ℝ) (x:X) := ∑s∈al,f (x∘s)
lemma Isy {f a} (h:I f a) : I (sy f) (al.card*a) := by
 rw [←nsmul_eq_mul,←sum_const];refine I.sum fun s _=>?_
 --> s : Pe;  x✝ : s ∈ al  ⊢ I (fun x => f (x ∘ ⇑s)) a
 have m:=(volume_measurePreserving_piCongrLeft (fun _:Fin 20=>Space) s).symm
 --> m : MeasurePreserving (⇑(MeasurableEquiv.piCongrLeft (fun x => Space) s).symm) volume volume
 exact ⟨m.integrable_comp_of_integrable h.1,(m.integral_comp' f).trans h.2⟩
def rho := sy fun x=>P x^2
lemma rn (x) : 0≤rho x := sum_nonneg fun _ _=>sq_nonneg _
def st (n:ℕ) (t:ℝ) := smoothTransition ((n+1)*t-1)
def et (n:ℕ) (t:ℝ) := ∫u in (0:ℝ)..t,st n u
lemma sc (n) : ContDiff ℝ (⊤:ℕ∞) (st n) := smoothTransition.contDiff.comp (by fun_prop)
lemma sb (n t) : ‖st n t‖≤1 := by rw [st,norm_of_nonneg (smoothTransition.nonneg _)];/-> ⊢ ((↑n + 1) * t - 1).smoothTransition ≤ 1 -/ exact smoothTransition.le_one _
lemma ed (n t) : HasDerivAt (et n) (st n t) t := ((sc n).continuous.integral_hasStrictDerivAt 0 t).hasDerivAt
def ps (n x) := et n √(rho x)
lemma pz {n:ℕ} {x} (h:√(rho x)<1/(n+1)) : ps n x=0 := by
 refine (intervalIntegral.integral_congr (g:=fun _=>0) fun u k=>smoothTransition.zero_of_nonpos ?_).trans (by simp)
 --> u : ℝ;  k : u ∈ Set.uIcc 0 √(rho x)  ⊢ (↑n + 1) * u - 1 ≤ 0
 rw [Set.uIcc_of_le (sqrt_nonneg _)] at k
 --> k : u ∈ Set.Icc 0 √(rho x)
 have:=(lt_div_iff₀ (by positivity)).1 (k.2.trans_lt h);/-> this : u * (↑n + 1) < 1 -/ linarith
lemma psc (n) : ContDiff ℝ (⊤:ℕ∞) (ps n) := by
 have r:ContDiff ℝ (⊤:ℕ∞) rho := by unfold rho sy P;simp only [Function.comp];/-> ⊢ ContDiff ℝ ↑⊤ fun x => ∑ x_1 ∈ al, (∏ x_2, o x_2 (x (x_1 x_2))) ^ 2 -/ fun_prop
 have e:ContDiff ℝ (⊤:ℕ∞) (et n) := contDiff_infty_iff_deriv.2 ⟨fun t=>(ed n t).differentiableAt,by rw [funext fun t=>(ed n t).deriv];/-> ⊢ ContDiff ℝ (↑⊤) (st n) -/ exact sc n⟩
 refine contDiff_iff_contDiffAt.2 fun x=>?_
 --> x : X  ⊢ ContDiffAt ℝ (↑⊤) (ps n) x
 by_cases h:rho x=0
 --> h : rho x = 0
 · exact (contDiffAt_const (c:=0)).congr_of_eventuallyEq (((r.continuous.sqrt.tendsto x).eventually_lt_const (u:=(1:ℝ)/((n:ℝ)+1)) (by rw [h,sqrt_zero];positivity)).mono fun _=>pz)
 --> h : ¬rho x = 0
 · exact e.contDiffAt.comp x (r.contDiffAt.sqrt h)
lemma pss (n) : HasCompactSupport (ps n) := by
 have t:=(tendsto_finset_sum al fun s _=>(Pz.comp (Homeomorph.piCongrLeft (Y:=fun _=>Space) s).symm.isClosedEmbedding.tendsto_cocompact).pow 2).sqrt
 --> t : Tendsto (fun x => √(∑ c ∈ al, (P ∘ ⇑(Homeomorph.piCongrLeft c).symm) x ^ 2)) (cocompact (Fin 20 → Space)) (𝓝 √(∑ c ∈ al, 0 ^ 2))
 rw [hasCompactSupport_iff_eventuallyEq,coclosedCompact_eq_cocompact]
 --> ⊢ ps n =ᶠ[cocompact X] 0
 exact (t.eventually_lt_const (u:=(1:ℝ)/((n:ℝ)+1)) (by simp;positivity)).mono fun _ h=>pz h
lemma psl {f:X→ℝ} {a} (m:Measurable f) (h:I (fun x=>f x*rho x) a) : (∀n,Integrable fun x=>f x*ps n x^2) ∧ Tendsto (fun n=>∫x,f x*ps n x^2) atTop (𝓝 a) := by
 have b (n x):‖f x*ps n x^2‖≤‖f x*rho x‖ := by
  have:‖ps n x‖≤_:=intervalIntegral.norm_integral_le_of_norm_le_const fun t _=>sb n t
  --> this : ‖ps n x‖ ≤ 1 * |√(rho x) - 0|
  rw [one_mul,sub_zero,abs_of_nonneg (sqrt_nonneg _)] at this
  --> this : ‖ps n x‖ ≤ √(rho x)
  rw [norm_mul,norm_mul,norm_pow,norm_of_nonneg (rn x),←sq_sqrt (rn x)];/-> ⊢ ‖f x‖ * ‖ps n x‖ ^ 2 ≤ ‖f x‖ * √(rho x) ^ 2 -/ gcongr
 have k (n):AEStronglyMeasurable (fun x=>f x*ps n x^2) volume:=(m.mul ((psc n).continuous.measurable.pow_const 2)).aestronglyMeasurable
 refine ⟨fun n=>h.1.mono (k n) (.of_forall (b n)),h.2 ▸ tendsto_integral_of_dominated_convergence _ k h.1.norm (fun n=>.of_forall (b n)) (.of_forall fun x=>?_)⟩
 --> x : X  ⊢ Tendsto (fun n => f x * ps n x ^ 2) atTop (𝓝 (f x * rho x))
 have t:Tendsto (ps · x) atTop (𝓝 (∫_ in (0:ℝ)..√(rho x),(1:ℝ))) := by
  refine intervalIntegral.tendsto_integral_filter_of_dominated_convergence (fun _=>1) (.of_forall fun n=>(sc n).continuous.aestronglyMeasurable) (.of_forall fun n=>.of_forall fun t _=>sb n t) (by simp) (.of_forall fun t h=>?_)
  --> t : ℝ;  h : t ∈ Set.uIoc 0 √(rho x)  ⊢ Tendsto (fun n => st n t) atTop (𝓝 1)
  rw [Set.uIoc_of_le (sqrt_nonneg _)] at h
  --> h : t ∈ Set.Ioc 0 √(rho x)
  exact tendsto_const_nhds.congr' (((tendsto_natCast_atTop_atTop.atTop_mul_const h.1).eventually_ge_atTop 2).mono fun n k=>(smoothTransition.one_of_one_le (by linarith [h.1])).symm)
 --> t : Tendsto (fun x_1 => ps x_1 x) atTop (𝓝 (∫ (x : ℝ) in 0..√(rho x), 1))
 simpa [sq_sqrt (rn x)] using (t.pow 2).const_mul (f x)
lemma psd (n x i k) : fderiv ℝ (ps n) x (ev i k)^2≤∑s∈al,P' (s.symm i) k (x∘s)^2 := by
 by_cases h:rho x=0
 --> h : rho x = 0
 · have:IsLocalMin (ps n) x := .of_forall fun y=>by
    --> y : X  ⊢ ps n x ≤ ps n y
    rw [pz (by rw [h,sqrt_zero];/-> ⊢ 0 < 1 / (↑n + 1) -/ positivity)]
    --> ⊢ 0 ≤ ps n y
    exact intervalIntegral.integral_nonneg (sqrt_nonneg _) fun _ _=>smoothTransition.nonneg _
   simp [this.fderiv_eq_zero];/-> ⊢ 0 ≤ ∑ s ∈ al, P' ((Equiv.symm s) i) k (x ∘ ⇑s) ^ 2 -/ positivity
 --> h : ¬rho x = 0
 have d:HasDerivAt (fun t:ℝ=>rho (x+t•ev i k)) (2*∑s∈al,P (x∘s)*P' (s.symm i) k (x∘s)) 0 := by
  rw [mul_sum];refine HasDerivAt.fun_sum fun s _=>?_
  --> s : Pe;  x✝ : s ∈ al
  --> ⊢ HasDerivAt (fun t => (fun x => P x ^ 2) ((x + t • ev i k) ∘ ⇑s)) (2 * (P (x ∘ ⇑s) * P' ((Equiv.symm s) i) k (x ∘ ⇑s))) 0
  have e (t:ℝ):(x+t•ev i k)∘s=x∘s+t•ev (s.symm i) k := by funext j;/-> j : Fin 20  ⊢ ((x + t • ev i k) ∘ ⇑s) j = (x ∘ ⇑s + t • ev ((Equiv.symm s) i) k) j -/ simp [ev,Pi.single_apply,Equiv.eq_symm_apply]
  simpa [e,mul_assoc] using (Pd (x∘s) (s.symm i) k).fun_pow 2
 have e:=(ed n _).comp 0 (d.sqrt (by simpa using h))
 --> e : HasDerivAt (et n ∘ fun y => √(rho (x + y • ev i k))) (st n √(rho (x + 0 • ev i k)) * ((2 * ∑ s ∈ al, P (x ∘ ⇑s) * P' ((Equiv.symm s) i) k (x ∘ ⇑s)) / (2 * √(rho (x + 0 • ev i k))))) 0
 rw [(ld (psc n) x _).unique e]
 --> ⊢ (st n √(rho (x + 0 • ev i k)) * ((2 * ∑ s ∈ al, P (x ∘ ⇑s) * P' ((Equiv.symm s) i) k (x ∘ ⇑s)) / (2 * √(rho (x + 0 • ev i k))))) ^ 2 ≤ …
 simp only [zero_smul,add_zero];rw [mul_div_mul_left _ _ two_ne_zero,mul_pow]
 --> ⊢ st n √(rho x) ^ 2 * ((∑ s ∈ al, …) / √(rho x)) ^ 2 ≤ …
 refine (mul_le_of_le_one_left (sq_nonneg _) ((sq_le_one_iff_abs_le_one _).2 (sb ..))).trans ?_
 --> ⊢ ((∑ s ∈ al, P (x ∘ ⇑s) * P' ((Equiv.symm s) i) k (x ∘ ⇑s)) / √(rho x)) ^ 2 ≤ ∑ s ∈ al, P' ((Equiv.symm s) i) k (x ∘ ⇑s) ^ 2
 rw [div_pow,sq_sqrt (rn x),div_le_iff₀' ((rn x).lt_of_ne' h)]
 --> ⊢ … ^ 2 ≤ rho x * …
 exact sum_mul_sq_le_sq_mul_sq ..
lemma Vs (x:X) (s:Pe) : V (x∘s)=V x := by
 have t (x:X):=tri (fun i j=>1/‖x i-x j‖) fun i j=>by rw [norm_sub_rev]
 --> t : ∀ (x : X), ∑ i, ∑ j, 1 / ‖x i - x j‖ = 2 * ∑ i, ∑ j < i, 1 / ‖x i - x j‖ + ∑ i, 1 / ‖x i - x i‖
 simp only [sub_self,norm_zero,div_zero,sum_const_zero] at t
 --> t : ∀ (x : X), ∑ i, ∑ j, 1 / ‖x i - x j‖ = 2 * ∑ i, ∑ j < i, 1 / ‖x i - x j‖ + 0
 have a:=t (x∘s)
 --> a : ∑ i, ∑ j, 1 / ‖(x ∘ ⇑s) i - (x ∘ ⇑s) j‖ = 2 * ∑ i, ∑ j < i, 1 / ‖(x ∘ ⇑s) i - (x ∘ ⇑s) j‖ + 0
 have b:∑i,∑j,1/‖x (s i)-x (s j)‖=∑i,∑j,1/‖x i-x j‖ := Fintype.sum_equiv s _ _ fun i=>Fintype.sum_equiv s _ _ fun j=>rfl
 simp only [V,sum_sub_distrib,Function.comp] at a ⊢
 --> a : ∑ x_1, ∑ x_2, 1 / ‖x (s x_1) - x (s x_2)‖ = 2 * ∑ x_1, ∑ x_2 < x_1, 1 / ‖x (s x_1) - x (s x_2)‖ + 0
 --> ⊢ ∑ x_1, ∑ x_2 < x_1, 1 / ‖x (s x_1) - x (s x_2)‖ - ∑ x_1, ∑ x_2 ∈ range 12, Z x_2 * (1 / ‖x (s x_1) - ce x_2‖) + nr = ∑ x_1, ∑ j < x_1, 1 / ‖x x_1 - x j‖ - ∑ x_1, ∑ a ∈ range 12, Z a * (1 / ‖x x_1 - ce a‖) + nr
 linarith [t x,Equiv.sum_comp s fun i=>∑a∈range 12,Z a*(1/‖x i-ce a‖)]
lemma upper {B} (h:UB<B) : ∃f,particles.IsState f ∧ particles.energy f<B := by
 have c:(0:ℝ)<al.card := Nat.cast_pos.2 (card_pos.2 ⟨1,alm 1⟩)
 have a:=(psl measurable_const ((Isy P1).mul 1)).2
 --> a : Tendsto (fun n => ∫ (x : X), 1 * ps n x ^ 2) atTop (𝓝 (1 * (↑(#al) * 1)))
 simp only [one_mul,mul_one] at a
 --> a : Tendsto (fun n => ∫ (x : X), ps n x ^ 2) atTop (𝓝 ↑(#al))
 have b:=psl (f:=V) (by unfold V;fun_prop) ((Isy PV).to (fun x=>by simp only [rho,sy,Vs,mul_sum]) rfl)
 --> b : (∀ (n : ℕ), Integrable (fun x => V x * ps n x ^ 2) volume) ∧ Tendsto (fun n => ∫ (x : X), V x * ps n x ^ 2) atTop (𝓝 (↑(#al) * (UB - ∑ i ∈ range 20, uk i / un i / 2)))
 have T:=Isy PT
 --> T : I (sy fun x => ∑ i, ∑ k, P' i k x ^ 2 / 2) (↑(#al) * ∑ i ∈ range 20, uk i / un i / 2)
 generalize (∑i∈range 20,uk i/un i/2)=t at T b
 --> t : ℝ;  T : I (sy fun x => ∑ i, ∑ k, P' i k x ^ 2 / 2) (↑(#al) * t)
 --> b : … ∧ Tendsto … atTop (𝓝 (↑(#al) * (UB - t)))
 obtain ⟨n,p,l⟩:=((a.eventually_const_lt c).and (((b.2.const_add (al.card*t)).div a c.ne').eventually_lt_const (u:=B) (by rw [div_lt_iff₀ c];nlinarith))).exists
 --> n : ℕ;  p : 0 < ∫ (x : X), ps n x ^ 2
 --> l : ((fun x => ↑(#al) * t + ∫ (x_1 : X), V x_1 * ps x x_1 ^ 2) / fun n => ∫ (x : X), ps n x ^ 2) n < B
 simp only [Pi.div_apply] at l
 --> l : (↑(#al) * t + ∫ (x : X), V x * ps n x ^ 2) / ∫ (x : X), ps n x ^ 2 < B
 set N:=∫x,ps n x^2
 have e:(√N)⁻¹^2=N⁻¹ := by rw [inv_pow,sq_sqrt p.le]
 refine ⟨fun x=>(√N)⁻¹*ps n x,⟨contDiff_const.mul (psc n),(pss n).mul_left,?_,?_⟩,lt_of_le_of_lt ?_ l⟩
 --> ⊢ particles.Allowed fun x => (√N)⁻¹ * ps n x
 · intro i j _ _ x
   --> i j : Fin 20;  a✝¹ : i ≠ j
   --> a✝ : ![0, 0, 0, 0, 0, 0, 0, 0, 0, 0, 0, 0, 0, 0, 0, 0, 0, 0, 0, 0] i = ![0, 0, 0, 0, 0, 0, 0, 0, 0, 0, 0, 0, 0, 0, 0, 0, 0, 0, 0, 0] j
   --> x : Fin 20 → Space
   --> ⊢ (fun x => (√N)⁻¹ * ps n x) (x ∘ ⇑(Equiv.swap i j)) = if ![0, 0, 0, 0, 0, 0, 0, 0, 0, 0, 0, 0, 0, 0, 0, 0, 0, 0, 0, 0] i ∈ [0] then (fun x => (√N)⁻¹ * ps n x) x else -(fun x => (√N)⁻¹ * ps n x) x
   rw [if_pos (by clear *-;revert i;/-> ⊢ ∀ (i : Fin 20), ![0, 0, 0, 0, 0, 0, 0, 0, 0, 0, 0, 0, 0, 0, 0, 0, 0, 0, 0, 0] i ∈ [0] -/ decide)]
   --> ⊢ (fun x => (√N)⁻¹ * ps n x) (x ∘ ⇑(Equiv.swap i j)) = (fun x => (√N)⁻¹ * ps n x) x
   have (s:Pe):rho (x∘s)=rho x := sum_equiv (Equiv.mulLeft s) (by simp [alm]) fun _ _=>rfl
   simp only [ps,this]
 --> ⊢ ∫ (x : Fin 20 → Space), (fun x => (√N)⁻¹ * ps n x) x ^ 2 = 1
 · simp only [mul_pow,e,integral_const_mul];/-> ⊢ N⁻¹ * ∫ (a : Fin 20 → Space), ps n a ^ 2 = 1 -/ exact inv_mul_cancel₀ p.ne'
 --> ⊢ (particles.energy fun x => (√N)⁻¹ * ps n x) ≤ (↑(#al) * t + ∫ (x : X), V x * ps n x ^ 2) / N
 have J:=(T.add ⟨b.1 n,rfl⟩).mul N⁻¹
 --> J : I (fun x => N⁻¹ * (sy (fun x => ∑ i, ∑ k, P' i k x ^ 2 / 2) x + V x * ps n x ^ 2)) (N⁻¹ * (↑(#al) * t + ∫ (x : X), V x * ps n x ^ 2))
 rw [Ee,div_eq_inv_mul _ N,←J.2]
 --> ⊢ ∫ (x : Fin 20 → Space), ∑ i, ∑ k, (fderiv ℝ (fun x => (√N)⁻¹ * ps n x) x) (ev i k) ^ 2 / 2 + V x * ((√N)⁻¹ * ps n x) ^ 2 ≤ ∫ (x : X), (fun x => N⁻¹ * (sy (fun x => ∑ i, ∑ k, P' i k x ^ 2 / 2) x + V x * ps n x ^ 2)) x
 simp only [fderiv_const_mul ((psc n).differentiable (by simp) _),ContinuousLinearMap.smul_apply,smul_eq_mul,mul_pow,e,mul_div_assoc,←mul_sum,mul_left_comm (V _),←mul_add]
 --> ⊢ ∫ (x : Fin 20 → Space), N⁻¹ * (∑ i, ∑ i_1, (fderiv ℝ (ps n) x) (ev i i_1) ^ 2 / 2 + V x * ps n x ^ 2) ≤ ∫ (x : X), …
 have k (x):∑i,∑k,fderiv ℝ (ps n) x (ev i k)^2/2≤ sy (fun x=>∑i,∑k,P' i k x^2/2) x := by
  calc _≤∑i,∑k,(∑s∈al,P' (s.symm i) k (x∘s)^2)/2 := by gcongr;/-> i : Fin 20;  a✝¹ : i ∈ univ;  k : Fin 3;  a✝ : k ∈ univ  ⊢ (fderiv ℝ (ps n) x) (ev i k) ^ 2 ≤ ∑ s ∈ al, P' ((Equiv.symm s) i) k (x ∘ ⇑s) ^ 2 -/ apply psd
   _=_ := by
    simp only [sum_div,sum_comm (t:=al)]
    --> ⊢ ∑ y ∈ al, ∑ x_1, ∑ x_2, P' ((Equiv.symm y) x_1) x_2 (x ∘ ⇑y) ^ 2 / 2 = …
    exact sum_congr rfl fun s _=>Equiv.sum_comp s.symm fun i=>∑k,P' i k (x∘s)^2/2
 have:=(psc n).continuous_fderiv (by simp)
 --> this : Continuous (fderiv ℝ (ps n))
 refine integral_mono ((Integrable.add (T.1.mono' (Continuous.aestronglyMeasurable (by fun_prop)) (.of_forall fun x=>?_)) (b.1 n)).const_mul _) J.1 fun x=>?_
 --> x : X
 --> ⊢ ‖∑ i, ∑ i_1, (fderiv ℝ (ps n) x) (ev i i_1) ^ 2 / 2‖ ≤ sy (fun x => ∑ i, ∑ k, P' i k x ^ 2 / 2) x
 · rw [norm_of_nonneg (by positivity)];/-> ⊢ ∑ i, ∑ i_1, (fderiv ℝ (ps n) x) (ev i i_1) ^ 2 / 2 ≤ sy (fun x => ∑ i, ∑ k, P' i k x ^ 2 / 2) x -/ exact k x
 --> x : Fin 20 → Space
 --> ⊢ N⁻¹ * (∑ i, ∑ i_1, (fderiv ℝ (ps n) x) (ev i i_1) ^ 2 / 2 + V x * ps n x ^ 2) ≤ N⁻¹ * (sy (fun x => ∑ i, ∑ k, P' i k x ^ 2 / 2) x + V x * ps n x ^ 2)
 · exact mul_le_mul_of_nonneg_left (add_le_add (k x) le_rfl) (inv_pos.2 p).le
end W
end
noncomputable section
namespace W
open MeasureTheory Real Finset Filter Topology
open Numerics
class O : Prop where
 s : ∀g<14,0<S g
 l : ∀g<56,0<L g
 c : ∀g<16,0≤ze g ∧ ∀a<5,0≤c a g
variable [O]
def gs (a:ℕ) := range (if a<5 then 16 else 0)
lemma gp {a g} (h:g∈gs a) : 0≤ze g ∧ 0≤c a g := by have:=O.c g;simp only [gs,mem_range] at h;/-> this : g < 16 → 0 ≤ ze g ∧ ∀ a < 5, 0 ≤ c a g;  h : g < if a < 5 then 16 else 0 -/ grind
def pp (a k:ℕ) (r:ℝ) := ∑g∈gs a,co a k g*exp (-ze g*r)
def ph (a r) := 0.000000001+pp a 0 r
def uu (a k:ℕ) (r:ℝ) := ∑g∈range 14,q a g*Numerics.ker (L k+S g) (r^2)
lemma ppn (a r) : 0≤pp a 0 r ∧ 0≤pp a 2 r := by
 constructor <;> refine sum_nonneg fun g h=>?_ <;> obtain ⟨_,_⟩:=gp h <;> norm_num [co] <;> positivity
lemma php (a r) : 0<ph a r := add_pos_of_pos_of_nonneg (by norm_num) (ppn a r).1
lemma pp1 (a r) : pp a 1 r= -pp a 0 r := by simp [pp,co]
lemma Rn (j) : 0≤R j := by
 unfold R;split_ifs;rfl;/-> h✝ : ¬j = 0  ⊢ 0 ≤ 2e-3 * (rexp (44984e-10 * ↑j) - 1) -/ exact mul_nonneg (by norm_num) (sub_nonneg.2 (one_le_exp (by positivity)))
def In (R:ℕ→ℝ) (i n:ℕ) (r:ℝ) := R i≤ min r 25 ∧ min r 25≤R (i+n+1)
lemma mm {l u x:ℝ} (w:ℝ) (a:l≤x) (b:x≤u) : min (l*w) (u*w)≤x*w := by
 rcases le_total 0 w with h|h
 --> h : 0 ≤ w
 exact min_le_of_left_le (by nlinarith);/-> h : w ≤ 0 -/ exact min_le_of_right_le (by nlinarith)
lemma tl {f:ℝ→ℝ} (p:∀r,0≤f r) (m:∀a b,0≤a→a≤b→f b≤f a) {l u r:ℝ} (z:0≤l) (h:l≤ min r 25 ∧ min r 25≤u) (w) : term w (f l) (f u) u≤w*f r := by
 have a:l≤r:=h.1.trans (min_le_left ..)
 unfold term;rw [min_comm];simp only [mul_comm w];refine mm w ?_ (m _ _ z a)
 --> ⊢ (if u < 25 then f u else 0) ≤ f r
 split_ifs;exact m _ _ (z.trans a) (by grind);/-> h✝ : ¬u < 25  ⊢ 0 ≤ f r -/ exact p r
lemma ivp (r) : 0≤ iv r := by unfold iv;/-> ⊢ 0 ≤ 1 / max r 1e-4 -/ positivity
lemma ivm (a b:ℝ) (_:0≤a) (h:a≤b) : iv b≤ iv a := by unfold iv;/-> ⊢ 1 / max b 1e-4 ≤ 1 / max a 1e-4 -/ gcongr
lemma rmin {R f:ℕ→ℝ} {F:ℕ→ℕ→ℝ} {r v} (e:∀i n,F i n=if n=0 then f i else min (F i (n-1)) (f (i+n))) (b:∀j,In R j 0 r→f j≤v) {i n} (h:In R i n r) : F i n≤v := by
 induction n with
 --> h : In R i 0 r  ⊢ F i 0 ≤ v
 | zero => rw [e];/-> ⊢ (if 0 = 0 then f i else min (F i (0 - 1)) (f (i + 0))) ≤ v -/ exact b i h
 | succ n ih =>
  --> ih : In R i n r → F i n ≤ v;  h : In R i (n + 1) r  ⊢ F i (n + 1) ≤ v
  rw [e,if_neg (by omega)]
  --> ⊢ min (F i (n + 1 - 1)) (f (i + (n + 1))) ≤ v
  rcases le_total (min r 25) (R (i+n+1)) with k|k
  --> k : min r 25 ≤ R (i + n + 1)
  exact min_le_of_left_le (ih ⟨h.1,k⟩);/-> k : R (i + n + 1) ≤ min r 25 -/ exact min_le_of_right_le (b _ ⟨k,h.2⟩)
lemma p0l (a k) {r} (j) (h:In R j 0 r) : p0 a k j≤pp a k r :=
 sum_le_sum fun g m=>tl (f:=fun r=>exp (-ze g*r)) (fun _=>(exp_pos _).le) (fun _ _ _ _=>exp_le_exp.2 (by nlinarith [(gp (a:=a) m).1])) (Rn j) h _
def ww (a r) := -Z a*iv r+(pp a 2 r*iv r+pp a 3 r)/ph a r
lemma w0l (a) {r} (j) (h:In R j 0 r) : w0 a j≤ww a r := by
 have t:=tl ivp ivm (Rn j) h
 --> t : ∀ (w : ℝ), term w (iv (R j)) (iv (R (j + 0 + 1))) (R (j + 0 + 1)) ≤ w * iv r
 refine add_le_add (t _) (le_trans ?_ (div_le_div_of_nonneg_right (add_le_add ((t _).trans (mul_le_mul_of_nonneg_right (p0l a 2 j h) (ivp r))) (p0l a 3 j h)) (php a r).le))
 --> ⊢ quo (term (p0 a 2 j) (iv (R j)) (iv (R (j + 1))) (R (j + 1)) + p0 a 3 j) (1e-9 + max 0 (p0 a 0 j)) (1e-9 - p0 a 1 j) ≤ (term (p0 a 2 j) (iv (R j)) (iv (R (j + 0 + 1))) (R (j + 0 + 1)) + p0 a 3 j) / ph a r
 simp only [quo,div_eq_inv_mul];rw [min_comm]
 --> ⊢ min ((1e-9 - p0 a 1 j)⁻¹ * …) ((1e-9 + max 0 (p0 a 0 j))⁻¹ * (term (p0 a 2 j) (iv (R j)) (iv (R (j + 1))) (R (j + 1)) + p0 a 3 j)) ≤ (ph a r)⁻¹ * …
 refine mm _ (inv_anti₀ (php a r) ?_) (inv_anti₀ (by positivity) (add_le_add le_rfl (max_le (ppn a r).1 (p0l a 0 j h))))
 --> ⊢ ph a r ≤ 1e-9 - p0 a 1 j
 unfold ph;/-> ⊢ 1e-9 + pp a 0 r ≤ 1e-9 - p0 a 1 j -/ linarith [p0l a 1 j h,pp1 a r]
lemma u0l (a) {k r} (l:k<56) (j) (h:In R1 j 0 r) : u0 a k j≤uu a k r := by
 refine sum_le_sum fun g m=>tl (f:=fun r=>Numerics.ker (L k+S g) (r^2)) (fun r=>?_) (fun x y _ _=>?_) (Rn _) h _
 --> h : In R1 j 0 r✝;  g : ℕ;  m : g ∈ range 14  ⊢ 0 ≤ Numerics.ker (L k + S g) (r ^ 2)
 · exact mul_nonneg (by positivity) (intervalIntegral.integral_nonneg zero_le_one fun t h=>by have:=h.1;/-> t : ℝ;  h : t ∈ Set.Icc 0 1;  this : 0 ≤ t  ⊢ 0 ≤ t ^ (2 * 0) * rexp (-(r ^ 2 / (L k + S g)) * t ^ 2) -/ positivity)
 --> g : ℕ;  m : g ∈ range 14;  x y : ℝ;  x✝¹ : 0 ≤ x;  x✝ : x ≤ y
 --> ⊢ Numerics.ker (L k + S g) (y ^ 2) ≤ Numerics.ker (L k + S g) (x ^ 2)
 have:=add_pos (O.l k l) (O.s g (mem_range.1 m))
 --> this : 0 < L k + S g
 refine mul_le_mul_of_nonneg_left (intervalIntegral.integral_mono zero_le_one (Continuous.intervalIntegrable (by fun_prop) _ _) (Continuous.intervalIntegrable (by fun_prop) _ _) fun t=>?_) (by positivity)
 --> t : ℝ
 --> ⊢ t ^ (2 * 0) * rexp (-(y ^ 2 / (L k + S g)) * t ^ 2) ≤ t ^ (2 * 0) * rexp (-(x ^ 2 / (L k + S g)) * t ^ 2)
 simp;/-> ⊢ x ^ 2 / (L k + S g) * t ^ 2 ≤ y ^ 2 / (L k + S g) * t ^ 2 -/ gcongr
lemma sub1 {j r} (h:In R1 j 0 r) : In R (j*32) 31 r := ⟨h.1,h.2.trans_eq (congrArg R (by omega))⟩
lemma sub2 {j r} (h:In R2 j 0 r) : In R1 (j*16) 15 r := ⟨h.1,h.2.trans_eq (congrArg R1 (by omega))⟩
lemma p3l (a k) {i n r} (h:In R2 i n r) : p3 a k i n≤pp a k r :=
 rmin (f:=p2 a k) (fun _ _=>by rw [p3]) (fun j h=>rmin (F:=p1 a k) (fun _ _=>by rw [p1]) (p0l a k) ⟨(congrArg R (by omega)).trans_le h.1,h.2.trans_eq (congrArg R (by omega))⟩) h
lemma v3l (a) {k i n r} (l:k<56) (h:In R2 i n r) : v3 a k i n≤uu a k r+ -Z a*iv r :=
 rmin (f:=v2 a k) (fun _ _=>by rw [v3]) (fun j h=>rmin (F:=v1 a k) (f:=v0 a k) (fun _ _=>by rw [v1]) (fun j h=>add_le_add (u0l a l j h) (tl ivp ivm (Rn _) h _)) (sub2 h)) h
lemma g3l (a) {k i n r} (l:k<56) (h:In R2 i n r) : g3 a k i n≤uu a k r+ww a r :=
 rmin (f:=g2 a k) (fun _ _=>by rw [g3]) (fun j h=>rmin (F:=g1 a k) (f:=g0 a k) (fun _ _=>by rw [g1]) (fun j h=>add_le_add (u0l a l j h) (rmin (F:=w1 a) (fun _ _=>by rw [w1]) (w0l a) (sub1 h))) (sub2 h)) h
def Ph (r:ℕ→ℝ) := ∑a∈range 12,ph a (r a)
lemma Php (r) : 0<Ph r := sum_pos (fun _ _=>php ..) (by simp)
def Q (r:ℕ→ℝ) := (∑a∈range 12,(pp a 2 (r a)/r a+pp a 3 (r a)))/Ph r
def Good (r:ℕ→ℝ) := (∀a,0<r a)→∃k<56,En≤∑a∈range 12,uu a k (r a)-∑a∈range 12,Z a*(1/r a)-se k+Q r
lemma leaf0 (I N:ℕ→ℕ) (r:ℕ→ℝ) {k} (l:k<56) (h:∀a∈range 12,In R2 (I a) (N a) (r a))
 (u:∀a<12,0.0001≤R2 (I a) ∨ 5≤a ∨ Z a*∑b∈range 12,(0.000000001-p3 b 1 (I b) (N b))≤p3 a 2 (I a) (N a))
 (s:let B:=fun a=>g3 a k (I a) (N a)+(∑b∈range 12,v3 b k (I b) (N b)-se k-En-v3 a k (I a) (N a))
  0≤∑a∈range 12,min ((0.000000001+p3 a 0 (I a) (N a))*B a) ((0.000000001-p3 a 1 (I a) (N a))*B a)) : Good r := by
 intro rp;refine ⟨k,l,?_⟩
 --> rp : ∀ (a : ℕ), 0 < r a
 --> ⊢ En ≤ ∑ a ∈ range 12, uu a k (r a) - ∑ a ∈ range 12, Z a * (1 / r a) - se k + Q r
 have hi (a) (m:a∈range 12):ph a (r a)≤0.000000001-p3 a 1 (I a) (N a) := by unfold ph;/-> ⊢ 1e-9 + pp a 0 (r a) ≤ 1e-9 - p3 a 1 (I a) (N a) -/ linarith [p3l a 1 (h a m),pp1 a (r a)]
 let T:=∑a∈range 12,(uu a k (r a)+ -Z a*iv (r a))-se k-En
 have A:0≤∑a∈range 12,(ph a (r a)*T+(pp a 2 (r a)/r a+pp a 3 (r a))+(Z a*iv (r a)-Z a*(1/r a))*Ph r) := by
  refine le_trans s (sum_le_sum fun a m=>(mm _ (add_le_add le_rfl (p3l a 0 (h a m))) (hi a m)).trans ?_)
  --> a : ℕ;  m : a ∈ range 12
  --> ⊢ (1e-9 + pp a 0 (r a)) * (fun a => g3 a k (I a) (N a) + (∑ b ∈ range 12, v3 b k (I b) (N b) - se k - En - v3 a k (I a) (N a))) a ≤ … + …
  have b:=sum_le_sum (s:=(range 12).erase a) fun b m=>v3l b l (h b (mem_of_mem_erase m))
  --> b : ∑ i ∈ (range 12).erase a, v3 i k (I i) (N i) ≤ ∑ i ∈ (range 12).erase a, (uu i k (r i) + -Z i * iv (r i))
  rw [sum_erase_eq_sub m,sum_erase_eq_sub m] at b
  --> b : ∑ x ∈ range 12, v3 x k (I x) (N x) - v3 a k (I a) (N a) ≤ ∑ x ∈ range 12, (uu x k (r x) + -Z x * iv (r x)) - (uu a k (r a) + -Z a * iv (r a))
  have g:=g3l a l (h a m)
  --> g : g3 a k (I a) (N a) ≤ uu a k (r a) + ww a (r a)
  have c:0≤(pp a 2 (r a)-Z a*Ph r)*(1/r a-iv (r a)) := by
   have p:0≤1/r a-iv (r a):=sub_nonneg.2 (one_div_le_one_div_of_le (rp a) (le_max_left ..))
   rcases u a (mem_range.1 m) with u|u|u
   --> u : 1e-4 ≤ R2 (I a)
   · rw [iv,max_eq_left (u.trans ((h a m).1.trans (min_le_left ..)))];/-> ⊢ 0 ≤ (pp a 2 (r a) - Z a * Ph r) * (1 / r a - 1 / r a) -/ simp
   --> u : 5 ≤ a
   · rw [show Z a=0 by unfold Z;split_ifs <;> first|omega|simp,zero_mul,sub_zero];/-> ⊢ 0 ≤ pp a 2 (r a) * (1 / r a - iv (r a)) -/ exact mul_nonneg (ppn ..).2 p
   --> u : Z a * ∑ b ∈ range 12, (1e-9 - p3 b 1 (I b) (N b)) ≤ p3 a 2 (I a) (N a)
   · exact mul_nonneg (sub_nonneg.2 ((mul_le_mul_of_nonneg_left (sum_le_sum hi) (by unfold Z;split_ifs <;> norm_num)).trans (u.trans (p3l a 2 (h a m))))) p
  refine (mul_le_mul_of_nonneg_left (show _≤T+(pp a 2 (r a)*iv (r a)+pp a 3 (r a))/ph a (r a) by simp only [T,ww] at g ⊢;linarith) (php a (r a)).le).trans ?_
  --> ⊢ ph a (r a) * (T + (pp a 2 (r a) * iv (r a) + pp a 3 (r a)) / ph a (r a)) ≤ …
  rw [mul_add,mul_div_cancel₀ _ (php ..).ne'];/-> ⊢ ph a (r a) * T + … ≤ … -/ linear_combination c
 rw [sum_add_distrib,sum_add_distrib,←sum_mul,←sum_mul,←Ph,←div_mul_cancel₀ (∑a∈range 12,(pp a 2 (r a)/r a+pp a 3 (r a))) (Php r).ne',←Q] at A
 --> A : 0 ≤ Ph r * T + Q r * Ph r + (∑ i ∈ range 12, (Z i * iv (r i) - Z i * (1 / r i))) * Ph r
 simp only [T,sum_add_distrib,sum_sub_distrib,neg_mul,sum_neg_distrib] at A
 --> A : 0 ≤ Ph r * (∑ x ∈ range 12, uu x k (r x) + -∑ x ∈ range 12, Z x * iv (r x) - se k - En) + Q r * Ph r + (∑ x ∈ range 12, Z x * iv (r x) - ∑ x ∈ range 12, Z x * (1 / r x)) * Ph r
 refine le_of_mul_le_mul_right ?_ (Php r);/-> ⊢ En * Ph r ≤ (∑ a ∈ range 12, uu a k (r a) - ∑ a ∈ range 12, Z a * (1 / r a) - se k + Q r) * Ph r -/ linarith
lemma one {p:Prop} [Decidable p] (h:(if p then 1 else 0)=1) : p := by simpa using h
lemma leaf1 {x y z h} (e:leaf x y z h=1) {r:ℕ→ℝ} (b:∀a<12,min (dd a x y z-h) 25≤ min (r a) 25 ∧ min (r a) 25≤ min (dd a x y z+h) 25) : Good r := by
 intro rp
 --> rp : ∀ (a : ℕ), 0 < r a
 --> ⊢ ∃ k < 56, En ≤ ∑ a ∈ range 12, uu a k (r a) - ∑ a ∈ range 12, Z a * (1 / r a) - se k + Q r
 obtain ⟨s,l,u⟩:=one e
 replace u:=fun (a) (m:a<12)=>one (prod_eq_one_iff.1 u a (mem_range.2 m))
 refine leaf0 (fun a=>idx (dd a x y z-h)) (fun a=>idx (dd a x y z+h)-idx (dd a x y z-h)) r l ?_ (fun a m=>(u a m).2.2) s rp
 --> ⊢ ∀ a ∈ range 12, In R2 (idx (dd a x y z - h)) (idx (dd a x y z + h) - idx (dd a x y z - h)) (r a)
 intro a m;rw [mem_range] at m
 --> a : ℕ;  m : a < 12
 refine ⟨?_,(b a m).2.trans (u a m).2.1⟩
 --> ⊢ R2 (idx (dd a x y z - h)) ≤ min (r a) 25
 rcases (u a m).1 with k|k
 --> k : (fun a => idx ((fun a => dd a x y z) a - h)) a = 0
 · beta_reduce at k ⊢;rw [k];/-> k : idx (dd a x y z - h) = 0  ⊢ R2 0 ≤ min (r a) 25 -/ simp [R2,R1,R,(rp a).le]
 --> k : R2 ((fun a => idx ((fun a => dd a x y z) a - h)) a) ≤ min ((fun a => dd a x y z) a - h) 25
 · exact k.trans (b a m).1
lemma dde (a x y z) : dd a x y z=‖!₂[x,y,z]-ce a‖ := by simp [dd,EuclideanSpace.norm_eq,Fin.sum_univ_three,ce,vec]
lemma half {u x h:ℝ} (k:|u-x|≤h) : ∃i∈range 2,|u-(x+((i:ℕ)-0.5)*h)|≤h/2 := by
 rw [abs_le] at k
 --> k : -h ≤ u - x ∧ u - x ≤ h
 rcases le_total u x with l|l
 --> l : u ≤ x
 · exact ⟨0,by simp,by rw [abs_le];push_cast;/-> ⊢ -(h / 2) ≤ u - (x + (0 - 0.5) * h) ∧ u - (x + (0 - 0.5) * h) ≤ h / 2 -/ constructor <;> linarith⟩
 --> l : x ≤ u
 · exact ⟨1,by simp,by rw [abs_le];push_cast;/-> ⊢ -(h / 2) ≤ u - (x + (1 - 0.5) * h) ∧ u - (x + (1 - 0.5) * h) ≤ h / 2 -/ constructor <;> linarith⟩
lemma tr {n x y z h u v w} (e:tree x y z h n=1) (a:|u-x|≤h) (b:|v-y|≤h) (c:|w-z|≤h) : Good (dd · u v w) := by
 induction n generalizing x y z h with
 --> e : tree x y z h 0 = 1
 | zero => rw [tree] at e;/-> e : (if 0 = 0 then if x + y + z < 1 / (h - h) then 0 else 0 else if h < 0.3 ∧ leaf x y z (1.7321 * h) = 1 then 1 else ∏ i ∈ range 2, ∏ j ∈ range 2, ∏ k ∈ range 2, tree (x + (↑i - 0.5) * h) (y + (↑j - 0.5) * h) (z + (↑k - 0.5) * h) (h / 2) (0 - 1)) = 1 -/ simp at e
 | succ n ih =>
  --> ih : ∀ {x y z h : ℝ}, tree x y z h n = 1 → |u - x| ≤ h → |v - y| ≤ h → |w - z| ≤ h → Good fun x => dd x u v w
  --> e : tree x y z h (n + 1) = 1
  rw [tree,if_neg (by omega)] at e;split_ifs at e with k
  --> k : h < 0.3 ∧ leaf x y z (1.7321 * h) = 1;  e : 1 = 1
  · refine leaf1 k.2 fun i _=>?_
    --> i : ℕ;  x✝ : i < 12
    --> ⊢ min (dd i x y z - 1.7321 * h) 25 ≤ min (dd i u v w) 25 ∧ min (dd i u v w) 25 ≤ min (dd i x y z + 1.7321 * h) 25
    have p:0≤h:=(abs_nonneg _).trans a
    have d:‖!₂[u,v,w]-!₂[x,y,z]‖≤1.7321*h := by
     refine le_of_sq_le_sq ?_ (by positivity)
     --> ⊢ ‖!₂[u, v, w] - !₂[x, y, z]‖ ^ 2 ≤ (1.7321 * h) ^ 2
     have s {t:ℝ} (k:|t|≤h):t^2≤h^2:=sq_le_sq' (abs_le.1 k).1 (abs_le.1 k).2
     simp [nsq,Fin.sum_univ_three];/-> ⊢ (u - x) ^ 2 + (v - y) ^ 2 + (w - z) ^ 2 ≤ (1.7321 * h) ^ 2 -/ nlinarith [s a,s b,s c,sq_nonneg h]
    have t:=abs_le.1 ((abs_dist_sub_le !₂[u,v,w] !₂[x,y,z] (ce i)).trans d)
    --> t : -(1.7321 * h) ≤ dist !₂[u, v, w] (ce i) - dist !₂[x, y, z] (ce i) ∧ dist !₂[u, v, w] (ce i) - dist !₂[x, y, z] (ce i) ≤ 1.7321 * h
    simp only [dist_eq_norm,←dde] at t
    --> t : -(1.7321 * h) ≤ dd i u v w - dd i x y z ∧ dd i u v w - dd i x y z ≤ 1.7321 * h
    constructor <;> apply min_le_min_right <;> linarith
  --> k : ¬(h < 0.3 ∧ leaf x y z (1.7321 * h) = 1)
  --> e : ∏ i ∈ range 2, ∏ j ∈ range 2, ∏ k ∈ range 2, tree (x + (↑i - 0.5) * h) (y + (↑j - 0.5) * h) (z + (↑k - 0.5) * h) (h / 2) (n + 1 - 1) = 1
  · obtain ⟨i,I,a⟩:=half a;obtain ⟨j,J,b⟩:=half b;obtain ⟨k,K,c⟩:=half c
    --> i : ℕ;  I : i ∈ range 2;  a : |u - (x + (↑i - 0.5) * h)| ≤ h / 2;  j : ℕ;  J : j ∈ range 2
    --> b : |v - (y + (↑j - 0.5) * h)| ≤ h / 2;  k : ℕ;  K : k ∈ range 2
    --> c : |w - (z + (↑k - 0.5) * h)| ≤ h / 2
    simp only [prod_eq_one_iff] at e
    --> e : ∀ i ∈ range 2, ∀ i_1 ∈ range 2, ∀ i_2 ∈ range 2, tree (x + (↑i - 0.5) * h) (y + (↑i_1 - 0.5) * h) (z + (↑i_2 - 0.5) * h) (h / 2) (n + 1 - 1) = 1
    exact ih (e i I j J k K) a b c
lemma good (F:Facts) (x:Space) : Good fun a=>‖x-ce a‖ := by
 obtain ⟨-,-,-,-,-,f,-,-,l,t,-⟩:=F
 --> f : ∀ a < 12, 25 ≤ dd a 0 0 100 ∧ ∀ k < 3, |C a k| ≤ 7;  l : leaf 0 0 100 0 = 1
 --> t : ∀ i < 1048576, tree (↑(i % 128) / 2 - 31.75) (↑(i / 128 % 128) / 2 - 31.75) (↑(i / 16384) / 2 + 0.25) 0.25 22 = 1
 by_cases h:∀k,|x k|<32
 --> h : ∀ (k : Fin 3), |x.ofLp k| < 32
 · have e (a):‖x-ce a‖=dd a (x 0) (x 1) |x 2| := by
    have:C a 2=0:=by simp [C]
    simp [dd,EuclideanSpace.norm_eq,Fin.sum_univ_three,ce,vec,this]
   have g (n:ℕ) (u:ℝ) (a:0≤u) (b:u<n):∃i<n,(i:ℝ)≤u ∧ u< i+1:=⟨⌊u⌋₊,(Nat.floor_lt a).2 b,Nat.floor_le a,Nat.lt_floor_add_one u⟩
   have G (k):=g 128 (2*x k+64) (by linarith [abs_lt.1 (h k)]) (by push_cast;/-> k : Fin 3  ⊢ 2 * x.ofLp k + 64 < 128 -/ linarith [abs_lt.1 (h k)])
   --> G : ∀ (k : Fin 3), ∃ i < 128, ↑i ≤ 2 * x.ofLp k + 64 ∧ 2 * x.ofLp k + 64 < ↑i + 1
   obtain ⟨i,_,_,_⟩:=G 0;obtain ⟨j,_,_,_⟩:=G 1
   --> i : ℕ;  left✝³ : i < 128;  left✝² : ↑i ≤ 2 * x.ofLp 0 + 64;  right✝¹ : 2 * x.ofLp 0 + 64 < ↑i + 1
   --> j : ℕ;  left✝¹ : j < 128;  left✝ : ↑j ≤ 2 * x.ofLp 1 + 64;  right✝ : 2 * x.ofLp 1 + 64 < ↑j + 1
   obtain ⟨k,_,_,_⟩:=g 64 (2*|x 2|) (by positivity) (by push_cast;/-> ⊢ 2 * |x.ofLp 2| < 64 -/ linarith [h 2])
   --> k : ℕ;  left✝¹ : k < 64;  left✝ : ↑k ≤ 2 * |x.ofLp 2|;  right✝ : 2 * |x.ofLp 2| < ↑k + 1
   obtain ⟨n,m,a,b,c⟩:∃n<1048576,n%128=i ∧ n/128%128=j ∧ n/16384=k:=⟨i+128*j+16384*k,by omega⟩
   have t:=t n m;rw [a,b,c] at t;simp only [e]
   --> t : tree (↑i / 2 - 31.75) (↑j / 2 - 31.75) (↑k / 2 + 0.25) 0.25 22 = 1
   --> ⊢ Good fun a => dd a (x.ofLp 0) (x.ofLp 1) |x.ofLp 2|
   apply tr t <;> rw [abs_le] <;> constructor <;> linarith
 --> h : ¬∀ (k : Fin 3), |x.ofLp k| < 32
 push Not at h;obtain ⟨k,h⟩:=h
 --> k : Fin 3;  h : 32 ≤ |x.ofLp k|
 refine leaf1 l fun a m=>?_
 --> a : ℕ;  m : a < 12
 --> ⊢ min (dd a 0 0 100 - 0) 25 ≤ min ‖x - ce a‖ 25 ∧ min ‖x - ce a‖ 25 ≤ min (dd a 0 0 100 + 0) 25
 have p:|x k-C a k|≤‖x-ce a‖:=PiLp.norm_apply_le (x-ce a) k
 have:25≤‖x-ce a‖:=by linarith [(f a m).2 k k.2,abs_sub_abs_le_abs_sub (x k) (C a k)]
 simp [this,(f a m).1]
lemma ons (F:Facts) (x:X) (h:∀i a,x i≠ce a) (d:∀i j,i≠j→x i≠x j) : 20*En-DD/2+nr≤V x+∑i,Q fun a=>‖x i-ce a‖ := by
 choose k l e using fun i=>good F (x i) fun a=>norm_sub_pos_iff.2 (h i a)
 --> k : Fin 20 → ℕ;  l : ∀ (i : Fin 20), k i < 56
 --> e : ∀ (i : Fin 20), En ≤ ∑ a ∈ range 12, uu a (k i) ((fun a => ‖x i - ce a‖) a) - ∑ a ∈ range 12, Z a * (1 / (fun a => ‖x i - ce a‖) a) - se (k i) + Q fun a => ‖x i - ce a‖
 have p:=PD ((univ:Finset (Fin 20)).disjSum (range 12×ˢrange 14)) (Sum.elim (fun _=>1) fun p=> -q p.1 p.2) (Sum.elim (fun i=>L (k i)) fun p=>S p.2) (Sum.elim x fun p=>ce p.1) (by
  --> ⊢ ∀ i ∈ univ.disjSum (range 12 ×ˢ range 14), 0 < Sum.elim (fun i => L (k i)) (fun p => S p.2) i
  rintro (i|p) m;exact O.l _ (l i);/-> p : ℕ × ℕ;  m : Sum.inr p ∈ univ.disjSum (range 12 ×ˢ range 14)  ⊢ 0 < Sum.elim (fun i => L (k i)) (fun p => S p.2) (Sum.inr p) -/ exact O.s _ (by simp at m;/-> m : p.1 < 12 ∧ p.2 < 14  ⊢ p.2 < 14 -/ exact m.2))
 --> p : 0 ≤ ∑ i ∈ univ.disjSum (range 12 ×ˢ range 14), ∑ j ∈ univ.disjSum (range 12 ×ˢ range 14), Sum.elim (fun x => 1) (fun p => -q p.1 p.2) i * Sum.elim (fun x => 1) (fun p => -q p.1 p.2) j * K (Sum.elim (fun i => L (k i)) (fun p => S p.2) i + Sum.elim (fun i => L (k i)) (fun p => S p.2) j) (Sum.elim x (fun p => ce p.1) j) (Sum.elim x (fun p => ce p.1) i)
 simp only [sum_disjSum,Sum.elim_inl,Sum.elim_inr,sum_add_distrib,one_mul,mul_one,neg_mul,mul_neg,neg_neg,sum_neg_distrib] at p
 --> p : 0 ≤ ∑ x_1, ∑ x_2, K (L (k x_1) + L (k x_2)) (x x_2) (x x_1) + -∑ x_1 ∈ range 12 ×ˢ range 14, ∑ x_2, q x_1.1 x_1.2 * K (S x_1.2 + L (k x_2)) (x x_2) (ce x_1.1) + -(∑ x_1, ∑ x_2 ∈ range 12 ×ˢ range 14, q x_2.1 x_2.2 * K (L (k x_1) + S x_2.2) (ce x_2.1) (x x_1) + -∑ x ∈ range 12 ×ˢ range 14, ∑ x_1 ∈ range 12 ×ˢ range 14, q x.1 x.2 * q x_1.1 x_1.2 * K (S x.2 + S x_1.2) (ce x_1.1) (ce x.1))
 rw [sum_comm (s:=range 12×ˢrange 14) (t:=univ),tri _ (fun i j=>by rw [Ks,add_comm])] at p
 --> p : 0 ≤ 2 * ∑ i, ∑ j < i, K (L (k i) + L (k j)) (x j) (x i) + ∑ i, K (L (k i) + L (k i)) (x i) (x i) + -∑ y, ∑ x_1 ∈ range 12 ×ˢ range 14, q x_1.1 x_1.2 * K (S x_1.2 + L (k y)) (x y) (ce x_1.1) + …
 simp only [sum_product,add_comm (S _) (L _),Ks _ (x _) (ce _)] at p
 --> p : 0 ≤ … + -∑ x_1, ∑ x_2 ∈ range 12, ∑ x_3 ∈ range 14, q x_2 x_3 * K (L (k x_1) + S x_3) (ce x_2) (x x_1) + -(∑ x_1, ∑ x_2 ∈ range 12, ∑ x_3 ∈ range 14, q x_2 x_3 * K (L (k x_1) + S x_3) (ce x_2) (x x_1) + -∑ x ∈ range 12, ∑ x_1 ∈ range 14, ∑ x_2 ∈ range 12, ∑ x_3 ∈ range 14, q x x_1 * q x_2 x_3 * K (S x_1 + S x_3) (ce x_2) (ce x))
 have c:=sum_le_sum (s:=univ) fun i _=>sum_le_sum (s:=Iio i) fun j m=>Kl (add_pos (O.l _ (l i)) (O.l _ (l j))) (d i j (mem_Iio.1 m).ne')
 --> c : ∑ i, ∑ i_1 < i, K (L (k i) + L (k i_1)) (x i_1) (x i) ≤ ∑ i, ∑ i_1 < i, 1 / ‖x i - x i_1‖
 have s:=sum_le_sum (s:=univ) fun i _=>e i
 --> s : ∑ i, En ≤ ∑ i, (∑ a ∈ range 12, uu a (k i) ((fun a => ‖x i - ce a‖) a) - ∑ a ∈ range 12, Z a * (1 / (fun a => ‖x i - ce a‖) a) - se (k i) + Q fun a => ‖x i - ce a‖)
 simp only [V,DD,K,uu,se,ce,vsq,sum_add_distrib,sum_sub_distrib,←sum_div,sub_self,norm_zero,zero_pow two_ne_zero,sum_const,card_univ,Fintype.card_fin,nsmul_eq_mul,Nat.cast_ofNat] at p c s ⊢
 --> c : ∑ i, ∑ i_1 < i, Numerics.ker (L (k i) + L (k i_1)) (‖x i - x i_1‖ ^ 2) ≤ ∑ i, ∑ i_1 < i, 1 / ‖x i - x i_1‖
 --> s : 20 * En ≤ ∑ x_1, ∑ a ∈ range 12, ∑ g ∈ range 14, q a g * Numerics.ker (L (k x_1) + S g) (‖x x_1 - vec (C a)‖ ^ 2) - ∑ x_1, ∑ a ∈ range 12, Z a * (1 / ‖x x_1 - vec (C a)‖) - (∑ i, Numerics.ker (L (k i) + L (k i)) 0) / 2 + ∑ x_1, Q fun a => ‖x x_1 - vec (C a)‖
 --> ⊢ 20 * En - (∑ a ∈ range 12, ∑ g ∈ range 14, ∑ b ∈ range 12, ∑ h ∈ range 14, q a g * q b h * Numerics.ker (S g + S h) (∑ k ∈ range 3, (C a k - C b k) ^ 2)) / 2 + nr ≤ ∑ x_1, ∑ j < x_1, 1 / ‖x x_1 - x j‖ - ∑ x_1, ∑ a ∈ range 12, Z a * (1 / ‖x x_1 - vec (C a)‖) + nr + ∑ i, Q fun a => ‖x i - vec (C a)‖
 linarith
end W
end
noncomputable section
namespace W
open MeasureTheory Real Finset Filter Topology
open Numerics
variable [O] [U]
def re (e:ℝ) (x:Space) (a:ℕ) := √(‖x-ce a‖^2+e)
lemma rep {e} (h:0<e) (x a) : 0<re e x a := by unfold re;/-> ⊢ 0 < √(‖x - ce a‖ ^ 2 + e) -/ positivity
lemma red {e} (h:0<e) (x a k) : HasDerivAt (fun t:ℝ=>re e (x+t•ee k) a) ((x k-ce a k)/re e x a) 0 := by
 refine (((nd (ce a) x k).add_const e).sqrt (by positivity)).congr_deriv ?_
 --> ⊢ 2 * (x.ofLp k - (ce a).ofLp k) / (2 * √(‖x + 0 • ee k - ce a‖ ^ 2 + e)) = (x.ofLp k - (ce a).ofLp k) / re e x a
 simp [re,mul_div_mul_left]
lemma ppd (a r) : HasDerivAt (pp a 0) (-1*pp a 2 r) r ∧ HasDerivAt (pp a 2) (2*pp a 3 r) r := by
 constructor <;> rw [pp,mul_sum] <;> refine HasDerivAt.fun_sum fun g _=>(((hasDerivAt_id' r).const_mul _).exp.const_mul _).congr_deriv ?_ <;> simp [co] <;> ring
def D1 (e) (k:Fin 3) (x:Space) := ∑a∈range 12,pp a 2 (re e x a)*((x k-ce a k)/re e x a)
def D2 (e) (k:Fin 3) (x:Space) := ∑a∈range 12,(pp a 2 (re e x a)/re e x a+(2*pp a 3 (re e x a)-pp a 2 (re e x a)/re e x a)*((x k-ce a k)^2/re e x a^2))
def FF (e k x) := D1 e k x/Ph (re e x)
lemma Fd {e} (h:0<e) (x k) : HasDerivAt (fun t:ℝ=>FF e k (x+t•ee k)) (D2 e k x/Ph (re e x)+FF e k x^2) 0 := by
 have a:HasDerivAt (fun t:ℝ=>Ph (re e (x+t•ee k))) (-D1 e k x) 0 := by
  rw [D1,←sum_neg_distrib]
  --> ⊢ HasDerivAt (fun t => Ph (re e (x + t • ee k))) (∑ x_1 ∈ range 12, -(pp x_1 2 (re e x x_1) * ((x.ofLp k - (ce x_1).ofLp k) / re e x x_1))) 0
  exact HasDerivAt.fun_sum fun a _=>(((ppd a _).1.comp 0 (red h x a k)).const_add _).congr_deriv (by simp)
 have b:HasDerivAt (fun t:ℝ=>D1 e k (x+t•ee k)) (D2 e k x) 0 := by
  refine HasDerivAt.fun_sum fun a _=>?_
  --> a : ℕ;  x✝ : a ∈ range 12
  --> ⊢ HasDerivAt (fun t => pp a 2 (re e (x + t • ee k) a) * (((x + t • ee k).ofLp k - (ce a).ofLp k) / re e (x + t • ee k) a)) (pp a 2 (re e x a) / re e x a + (2 * pp a 3 (re e x a) - pp a 2 (re e x a) / re e x a) * ((x.ofLp k - (ce a).ofLp k) ^ 2 / re e x a ^ 2)) 0
  have l:HasDerivAt (fun t:ℝ=>(x+t•ee k) k-ce a k) 1 0:=by simpa using (hasDerivAt_id' (0:ℝ)).const_add (x k)
  refine (((ppd a _).2.comp 0 (red h x a k)).mul (l.div (red h x a k) (rep h ..).ne')).congr_deriv ?_
  --> ⊢ 2 * pp a 3 (re e (x + 0 • ee k) a) * ((x.ofLp k - (ce a).ofLp k) / re e x a) * ((fun t => (x + t • ee k).ofLp k - (ce a).ofLp k) / fun t => re e (x + t • ee k) a) 0 + (pp a 2 ∘ fun t => re e (x + t • ee k) a) 0 * ((1 * re e (x + 0 • ee k) a - ((x + 0 • ee k).ofLp k - (ce a).ofLp k) * ((x.ofLp k - (ce a).ofLp k) / re e x a)) / re e (x + 0 • ee k) a ^ 2) = pp a 2 (re e x a) / re e x a + …
  have:=rep h x a
  --> this : 0 < re e x a
  simp;field_simp;/-> ⊢ 2 * pp a 3 (re e x a) * (x.ofLp k - (ce a).ofLp k) ^ 2 * re e x a + pp a 2 (re e x a) * (re e x a ^ 2 - (x.ofLp k - (ce a).ofLp k) ^ 2) = re e x a ^ 2 * pp a 2 (re e x a) + (x.ofLp k - (ce a).ofLp k) ^ 2 * (2 * pp a 3 (re e x a) * re e x a - pp a 2 (re e x a)) -/ ring
 refine (b.div a (Php _).ne').congr_deriv ?_
 --> ⊢ (D2 e k x * Ph (re e (x + 0 • ee k)) - D1 e k (x + 0 • ee k) * -D1 e k x) / Ph (re e (x + 0 • ee k)) ^ 2 = D2 e k x / Ph (re e x) + FF e k x ^ 2
 have:=Php (re e x)
 --> this : 0 < Ph (re e x)
 simp [FF];/-> ⊢ (D2 e k x * Ph (re e x) + D1 e k x * D1 e k x) / Ph (re e x) ^ 2 = D2 e k x / Ph (re e x) + (D1 e k x / Ph (re e x)) ^ 2 -/ field_simp
lemma Ql {e} (h:0<e) (x) : Q (re e x)≤∑k,D2 e k x/Ph (re e x)/2 := by
 simp only [←sum_div];rw [div_right_comm];refine div_le_div_of_nonneg_right ?_ (Php _).le
 --> ⊢ ∑ a ∈ range 12, (pp a 2 (re e x a) / re e x a + pp a 3 (re e x a)) ≤ (∑ i, D2 e i x) / 2
 unfold D2;rw [sum_comm,sum_div];refine sum_le_sum fun a _=>?_
 --> a : ℕ;  x✝ : a ∈ range 12
 --> ⊢ pp a 2 (re e x a) / re e x a + pp a 3 (re e x a) ≤ (∑ x_1, (pp a 2 (re e x a) / re e x a + (2 * pp a 3 (re e x a) - pp a 2 (re e x a) / re e x a) * ((x.ofLp x_1 - (ce a).ofLp x_1) ^ 2 / re e x a ^ 2))) / 2
 have t:∑k,(x k-ce a k)^2/re e x a^2≤1 := by
  rw [←sum_div,←nsq,re,sq_sqrt (by positivity),div_le_one (by positivity)];/-> ⊢ ‖x - ce a‖ ^ 2 ≤ ‖x - ce a‖ ^ 2 + e -/ linarith
 have p:=div_nonneg (ppn a (re e x a)).2 (rep h x a).le
 --> p : 0 ≤ pp a 2 (re e x a) / re e x a
 have n:pp a 3 (re e x a)≤0:=sum_nonpos fun g m=>by have:=(gp m).2;simp [co];/-> g : ℕ;  m : g ∈ gs a;  this : 0 ≤ c a g  ⊢ 0 ≤ c a g * ze g ^ 2 / 2 * rexp (-(ze g * re e x a)) -/ positivity
 rw [sum_add_distrib,←mul_sum];simp only [sum_const,card_univ,Fintype.card_fin,nsmul_eq_mul,Nat.cast_ofNat];/-> ⊢ … ≤ (3 * (pp a 2 (re e x a) / re e x a) + … * ∑ x_1, (x.ofLp x_1 - (ce a).ofLp x_1) ^ 2 / re e x a ^ 2) / 2 -/ nlinarith
@[fun_prop] lemma ppc (a k) : Continuous (pp a k) := by unfold pp;/-> ⊢ Continuous fun r => ∑ g ∈ gs a, co a k g * rexp (-ze g * r) -/ fun_prop
@[fun_prop] lemma rec' (e a) : Continuous (fun x=>re e x a) := by unfold re;/-> ⊢ Continuous fun x => √(‖x - ce a‖ ^ 2 + e) -/ fun_prop
@[fun_prop] lemma Phc : Continuous Ph := by unfold Ph ph;/-> ⊢ Continuous fun r => ∑ a ∈ range 12, (1e-9 + pp a 0 (r a)) -/ fun_prop
lemma loc {w g:X→ℝ} (h:Integrable fun x:X=>w x*∏j,G 1 0 (x j)) (c:Continuous g) (s:HasCompactSupport g) : Integrable fun x=>w x*g x := by
 have p (x:X):∏j,G 1 0 (x j)≠0:=(prod_pos fun _ _=>Gp one_pos ..).ne'
 have:=(Gc 1 0).continuous
 --> this : Continuous (G 1 0)
 have k:Continuous fun x=>g x*(∏j,G 1 0 (x j))⁻¹:=c.mul (Continuous.inv₀ (by fun_prop) p)
 obtain ⟨B,b⟩:=k.bounded_above_of_compact_support s.mul_right
 --> B : ℝ;  b : ∀ (x : X), ‖g x * (∏ j, G 1 0 (x j))⁻¹‖ ≤ B
 exact (h.mul_bdd k.aestronglyMeasurable (.of_forall b)).congr (.of_forall fun x=>by have:=p x;dsimp only;/-> x : X;  this : ∏ j, G 1 0 (x j) ≠ 0  ⊢ (w x * ∏ j, G 1 0 (x j)) * (g x * (∏ j, G 1 0 (x j))⁻¹) = w x * g x -/ field_simp)
lemma gn (i:Fin 20) (c:Space) : Integrable fun x:X=>1/‖x i-c‖*∏j,G 1 0 (x j) := (Ione' (fun _=>G1 one_pos 0) i (GC one_pos 0 c)).1
lemma ge (i j:Fin 20) (h:j≠i) : Integrable fun x:X=>1/‖x i-x j‖*∏j,G 1 0 (x j) := by
 obtain ⟨j,rfl⟩:=Fin.exists_succAbove_eq h
 --> j : Fin 19;  h : i.succAbove j ≠ i
 --> ⊢ Integrable (fun x => 1 / ‖x i - x (i.succAbove j)‖ * ∏ j, G 1 0 (x j)) volume
 have:=(Gc 1 0).continuous
 --> this : Continuous (G 1 0)
 have b:=fub (ν:=volume) (f:=fun p:Space×(Fin 19→Space)=>G 1 0 p.1*(1/‖p.2 j-p.1‖*∏l,G 1 0 (p.2 l))) (by fun_prop) (fun _=>by unfold G gau;positivity) (.of_forall fun x=>by
  --> x : Space
  --> ⊢ Integrable (fun y => G 1 0 (x, y).1 * (1 / ‖(x, y).2 j - (x, y).1‖ * ∏ l, G 1 0 ((x, y).2 l))) volume ∧ ∫ (y : Fin 19 → Space), G 1 0 (x, y).1 * (1 / ‖(x, y).2 j - (x, y).1‖ * ∏ l, G 1 0 ((x, y).2 l)) = G 1 0 x * K 1 0 x
  exact ((Ione' (fun _=>G1 one_pos 0) j (GC one_pos 0 x)).mul (G 1 0 x)).to (fun _=>rfl) (by rw [Ks])) (GK one_pos one_pos 0 0).1
 --> b : Integrable (fun p => G 1 0 p.1 * (1 / ‖p.2 j - p.1‖ * ∏ l, G 1 0 (p.2 l))) (volume.prod volume) ∧ ∫ (x : Space × (Fin 19 → Space)), G 1 0 x.1 * (1 / ‖x.2 j - x.1‖ * ∏ l, G 1 0 (x.2 l)) ∂volume.prod volume = ∫ (x : Space), G 1 0 x * K 1 0 x ∂volume
 refine ((volume_preserving_piFinSuccAbove (fun _:Fin 20=>Space) i).integrable_comp_of_integrable b.1).congr (.of_forall fun x=>?_)
 --> x : Fin (19 + 1) → Space
 --> ⊢ ((fun p => G 1 0 p.1 * (1 / ‖p.2 j - p.1‖ * ∏ l, G 1 0 (p.2 l))) ∘ ⇑(MeasurableEquiv.piFinSuccAbove (fun x => Space) i)) x = … x
 change G 1 0 (x i)*(1/‖x (i.succAbove j)-x i‖*∏l,G 1 0 (x (i.succAbove l)))=_
 --> ⊢ G 1 0 (x i) * (1 / ‖x (i.succAbove j) - x i‖ * ∏ l, G 1 0 (x (i.succAbove l))) = …
 beta_reduce;rw [Fin.prod_univ_succAbove _ i,norm_sub_rev];/-> ⊢ G 1 0 (x i) * (1 / ‖x i - x (i.succAbove j)‖ * ∏ l, G 1 0 (x (i.succAbove l))) = 1 / ‖x i - x (i.succAbove j)‖ * (G 1 0 (x i) * ∏ i_1, G 1 0 (x (i.succAbove i_1))) -/ ring
lemma ae1 : ∀ᵐ x:X,∀i a,x i≠ce a := by
 simp only [ae_all_iff];/-> ⊢ ∀ (i : Fin 20) (i_1 : ℕ), ∀ᵐ (a : X), a i ≠ ce i_1 -/ exact fun i a=>Measure.ae_eval_ne (fun _=>volume) i _
lemma ae2 : ∀ᵐ x:X,∀i j,i≠j→x i≠x j := …  -- left out, as it's much like another proof
section
variable {f:X→ℝ} (c:ContDiff ℝ (⊤:ℕ∞) f) (s:HasCompactSupport f)
include c s
lemma ic {g:X→ℝ} (h:Continuous g) : Integrable fun x=>g x*f x := (h.mul c.continuous).integrable_of_hasCompactSupport s.mul_left
lemma ic2 {g:X→ℝ} (h:Continuous g) : Integrable fun x=>g x*f x^2 := by simpa [sq,mul_assoc] using ic c s (h.mul c.continuous)
lemma dc (v) : Continuous fun x=>fderiv ℝ f x v := (c.continuous_fderiv (by simp)).clm_apply continuous_const
lemma ik (v) : Integrable fun x=>fderiv ℝ f x v^2/2 := by
 simp only [sq];/-> ⊢ Integrable (fun x => (fderiv ℝ f x) v * (fderiv ℝ f x) v / 2) volume -/ exact (((dc c s v).mul (dc c s v)).integrable_of_hasCompactSupport (s.fderiv_apply ℝ v).mul_left).div_const 2
lemma loc2 {w:X→ℝ} (h:Integrable fun x:X=>w x*∏j,G 1 0 (x j)) : Integrable fun x=>w x*f x^2 := by
 simp only [sq];/-> ⊢ Integrable (fun x => w x * (f x * f x)) volume -/ exact loc h (c.continuous.mul c.continuous) s.mul_left
lemma hardy {F D:X→ℝ} {v} (a:Continuous F) (b:Continuous D) (d:∀x,HasLineDerivAt ℝ F (D x+F x^2) x v) : ∫x,D x/2*f x^2≤∫x,fderiv ℝ f x v^2/2 := by
 have i:=ic2 c s (g:=fun x=>D x+F x^2) (by fun_prop)
 --> i : Integrable (fun x => (D x + F x ^ 2) * f x ^ 2) volume
 have j:Integrable fun x=>F x*(2*f x*fderiv ℝ f x v):=((ic c s (a.mul (dc c s v))).const_mul 2).congr (.of_forall fun x=>by simp only [Pi.mul_apply];/-> x : X  ⊢ 2 * (F x * (fderiv ℝ f x) v * f x) = F x * (2 * f x * (fderiv ℝ f x) v) -/ ring)
 have e:=integral_bilinear_hasLineDerivAt_right_eq_neg_left_of_integrable (μ:=volume) (B:=ContinuousLinearMap.mul ℝ ℝ) (f:=F) (f':=fun x=>D x+F x^2) (g:=fun x=>f x^2) (g':=fun x=>2*f x*fderiv ℝ f x v) (v:=v) i j (ic2 c s a) (fun x _=>d x) (fun x _=>by simpa [HasLineDerivAt] using (ld c x v).fun_pow 2)
 --> e : ∫ (x : X), ((ContinuousLinearMap.mul ℝ ℝ) (F x)) (2 * f x * (fderiv ℝ f x) v) = -∫ (x : X), ((ContinuousLinearMap.mul ℝ ℝ) (D x + F x ^ 2)) (f x ^ 2)
 simp only [ContinuousLinearMap.mul_apply'] at e
 --> e : ∫ (x : X), F x * (2 * f x * (fderiv ℝ f x) v) = -∫ (x : X), (D x + F x ^ 2) * f x ^ 2
 have J:=((I.add ⟨j,e⟩ ⟨i,rfl⟩).mul (1/2)).add ⟨ik c s v,rfl⟩
 --> J : I (fun x => 1 / 2 * (F x * (2 * f x * (fderiv ℝ f x) v) + (D x + F x ^ 2) * f x ^ 2) + (fderiv ℝ f x) v ^ 2 / 2) (1 / 2 * ((-∫ (x : X), (D x + F x ^ 2) * f x ^ 2) + ∫ (x : X), (D x + F x ^ 2) * f x ^ 2) + ∫ (x : X), (fderiv ℝ f x) v ^ 2 / 2)
 refine (integral_mono (ic2 c s (b.div_const 2)) J.1 fun x=>?_).trans (by rw [J.2];/-> ⊢ 1 / 2 * ((-∫ (x : X), (D x + F x ^ 2) * f x ^ 2) + ∫ (x : X), (D x + F x ^ 2) * f x ^ 2) + ∫ (x : X), (fderiv ℝ f x) v ^ 2 / 2 ≤ ∫ (x : X), (fderiv ℝ f x) v ^ 2 / 2 -/ simp)
 --> x : X
 --> ⊢ D x / 2 * f x ^ 2 ≤ 1 / 2 * (F x * (2 * f x * (fderiv ℝ f x) v) + (D x + F x ^ 2) * f x ^ 2) + (fderiv ℝ f x) v ^ 2 / 2
 dsimp only;nlinarith [sq_nonneg (fderiv ℝ f x v+F x*f x)]
lemma Qc {e} (h:0<e) (i) : Integrable fun x:X=>Q (re e (x i))*f x^2 := by
 refine ic2 c s (Continuous.div (continuous_finset_sum _ fun a _=>Continuous.add (Continuous.div ?_ ?_ fun _=>(rep h ..).ne') ?_) ?_ fun _=>(Php _).ne') <;> unfold re <;> fun_prop
lemma Qe {e} (h:0<e) (i) : ∫x:X,Q (re e (x i))*f x^2≤∑k,∫x,fderiv ℝ f x (ev i k)^2/2 := by
 have p (x a):=(rep h x a).ne'
 --> p : ∀ (x : Space) (a : ℕ), re e x a ≠ 0
 have q (x a):=pow_ne_zero 2 (p x a)
 --> q : ∀ (x : Space) (a : ℕ), re e x a ^ 2 ≠ 0
 have z:Continuous fun x:X=>Ph (re e (x i)):=by unfold re;/-> ⊢ Continuous fun x => Ph fun a => √(‖x i - ce a‖ ^ 2 + e) -/ fun_prop
 have a (k):Continuous fun x:X=>FF e k (x i):=Continuous.div (by unfold D1 re;fun_prop (disch:=intros;apply p)) z fun _=>(Php _).ne'
 have b (k):Continuous fun x:X=>D2 e k (x i)/Ph (re e (x i)):=Continuous.div (by unfold D2 re;fun_prop (disch:=intros;positivity)) z fun _=>(Php _).ne'
 have J:=I.sum (s:=univ) fun k _=>⟨ic2 c s ((b k).div_const 2),rfl⟩
 --> J : I (fun x => ∑ i_1, D2 e i_1 (x i) / Ph (re e (x i)) / 2 * f x ^ 2) (∑ i_1, ∫ (x : X), D2 e i_1 (x i) / Ph (re e (x i)) / 2 * f x ^ 2)
 refine (integral_mono (Qc c s h i) J.1 fun x=>?_).trans (J.2.trans_le (sum_le_sum fun k _=>hardy c s (a k) (b k) fun x=>?_))
 --> x : X  ⊢ Q (re e (x i)) * f x ^ 2 ≤ ∑ i_1, D2 e i_1 (x i) / Ph (re e (x i)) / 2 * f x ^ 2
 · simp only [←sum_mul];/-> ⊢ Q (re e (x i)) * f x ^ 2 ≤ (∑ i_1, D2 e i_1 (x i) / Ph (re e (x i)) / 2) * f x ^ 2 -/ exact mul_le_mul_of_nonneg_right (Ql h _) (sq_nonneg _)
 --> k : Fin 3;  x✝ : k ∈ univ;  x : X
 --> ⊢ HasLineDerivAt ℝ (fun x => FF e k (x i)) (D2 e k (x i) / Ph (re e (x i)) + FF e k (x i) ^ 2) x (ev i k)
 · simpa [HasLineDerivAt] using Fd h (x i) k
omit c s in
lemma Qb : ∃B:ℕ→ℕ→ℝ,∀r t:ℕ→ℝ,(∀a,0<r a)→(∀a,r a≤t a)→|Q t|≤(∑a∈range 12,(B a 2*(1/r a)+B a 3))/0.000000001 := by
 refine ⟨fun a k=>∑g∈gs a,|co a k g|,fun r t p l=>?_⟩
 --> r t : ℕ → ℝ;  p : ∀ (a : ℕ), 0 < r a;  l : ∀ (a : ℕ), r a ≤ t a
 --> ⊢ |Q t| ≤ (∑ a ∈ range 12, ((fun a k => ∑ g ∈ gs a, |co a k g|) a 2 * (1 / r a) + (fun a k => ∑ g ∈ gs a, |co a k g|) a 3)) / 1e-9
 have b (a k):|pp a k (t a)|≤∑g∈gs a,|co a k g| := (abs_sum_le_sum_abs ..).trans (sum_le_sum fun g m=>by
  --> a k g : ℕ;  m : g ∈ gs a  ⊢ |co a k g * rexp (-ze g * t a)| ≤ |co a k g|
  rw [abs_mul,abs_exp];/-> ⊢ |co a k g| * rexp (-ze g * t a) ≤ |co a k g| -/ exact mul_le_of_le_one_right (abs_nonneg _) (exp_le_one_iff.2 (by nlinarith [(gp m).1,p a,l a])))
 have z:0.000000001≤Ph t:=le_trans (le_add_of_nonneg_right (ppn 0 (t 0)).1) (single_le_sum (fun a _=>(php a (t a)).le) (by simp:0∈range 12))
 rw [Q,abs_div,abs_of_pos (Php t)]
 --> ⊢ |∑ a ∈ range 12, (pp a 2 (t a) / t a + pp a 3 (t a))| / Ph t ≤ …
 refine (div_le_div_of_nonneg_left (abs_nonneg _) (by norm_num) z).trans (div_le_div_of_nonneg_right ((abs_sum_le_sum_abs ..).trans (sum_le_sum fun a _=>(abs_add_le ..).trans (add_le_add ?_ (b a 3)))) (by norm_num))
 --> a : ℕ;  x✝ : a ∈ range 12
 --> ⊢ |pp a 2 (t a) / t a| ≤ (fun a k => ∑ g ∈ gs a, |co a k g|) a 2 * (1 / r a)
 rw [abs_div,mul_one_div];/-> ⊢ |pp a 2 (t a)| / |t a| ≤ (fun a k => ∑ g ∈ gs a, |co a k g|) a 2 / r a -/ exact div_le_div₀ (by positivity) (b a 2) (p a) ((l a).trans (le_abs_self _))
lemma Q0 (i) : ∃v,I (fun x:X=>Q (fun a=>‖x i-ce a‖)*f x^2) v ∧ v≤∑k,∫x,fderiv ℝ f x (ev i k)^2/2 := by
 obtain ⟨B,b⟩:=Qb
 --> B : ℕ → ℕ → ℝ
 --> b : ∀ (r t : ℕ → ℝ), (∀ (a : ℕ), 0 < r a) → (∀ (a : ℕ), r a ≤ t a) → |Q t| ≤ (∑ a ∈ range 12, (B a 2 * (1 / r a) + B a 3)) / 1e-9
 let g (x:X):=(∑a∈range 12,(B a 2*(1/‖x i-ce a‖)+B a 3))/0.000000001*f x^2
 have j:Integrable g := by
  simp only [g,div_mul_eq_mul_div _ (0.000000001:ℝ),sum_mul,add_mul,mul_assoc]
  --> ⊢ Integrable (fun x => (∑ x_1 ∈ range 12, (B x_1 2 * (1 / ‖x i - ce x_1‖ * f x ^ 2) + B x_1 3 * f x ^ 2)) / 1e-9) volume
  exact (integrable_finset_sum _ fun a _=>((loc2 c s (gn i _)).const_mul _).add (ic2 c s continuous_const)).div_const _
 have d (e) (h:0≤e):∀ᵐ x:X,‖Q (re e (x i))*f x^2‖≤g x:=ae1.mono fun x k=>by
  --> e : ℝ;  h : 0 ≤ e;  x : X;  k : ∀ (i : Fin 20) (a : ℕ), x i ≠ ce a
  --> ⊢ ‖Q (re e (x i)) * f x ^ 2‖ ≤ g x
  rw [norm_mul,norm_of_nonneg (sq_nonneg _)]
  --> ⊢ ‖Q (re e (x i))‖ * f x ^ 2 ≤ g x
  exact mul_le_mul_of_nonneg_right (b _ _ (fun a=>norm_sub_pos_iff.2 (k i a)) fun a=>le_sqrt_of_sq_le (by linarith)) (sq_nonneg _)
 have z (x):(fun a=>‖x-ce a‖)=re 0 x:=by ext;/-> x✝ : ℕ  ⊢ ‖x - ce x✝‖ = re 0 x x✝ -/ simp [re]
 simp only [z];have:=c.continuous
 --> this : Continuous f
 --> ⊢ ∃ v, I (fun x => Q (re 0 (x i)) * f x ^ 2) v ∧ v ≤ ∑ k, ∫ (x : X), (fderiv ℝ f x) (ev i k) ^ 2 / 2
 refine ⟨_,⟨j.mono' (Measurable.aestronglyMeasurable (by unfold Q re;fun_prop)) (d 0 le_rfl),rfl⟩,?_⟩
 --> ⊢ ∫ (x : X), (fun x => Q (re 0 (x i)) * f x ^ 2) x ≤ ∑ k, ∫ (x : X), (fderiv ℝ f x) (ev i k) ^ 2 / 2
 have p:∀ᶠ e:ℝ in 𝓝[>] 0,0<e:=self_mem_nhdsWithin
 refine le_of_tendsto (tendsto_integral_filter_of_dominated_convergence g (p.mono fun e h=>(Qc c s h i).1) (p.mono fun e h=>d e h.le) j (ae1.mono fun x k=>?_)) (p.mono fun e h=>Qe c s h i)
 --> x : X;  k : ∀ (i : Fin 20) (a : ℕ), x i ≠ ce a
 --> ⊢ Tendsto (fun n => Q (re n (x i)) * f x ^ 2) (𝓝[>] 0) (𝓝 (Q (re 0 (x i)) * f x ^ 2))
 have:ContinuousAt (fun e=>Q (re e (x i))) 0 := by
  refine ContinuousAt.div (tendsto_finset_sum _ fun a _=>ContinuousAt.add (ContinuousAt.div ?_ ?_ (by simpa [re,sub_eq_zero] using k i a)) ?_) ?_ (Php _).ne' <;> unfold re <;> fun_prop
 exact (this.tendsto.mono_left nhdsWithin_le_nhds).mul_const _
lemma lower (F:Facts) (n:∫x,f x^2=1) : 20*En-DD/2+nr≤particles.energy f := by
 have v:Integrable fun x=>V x*f x^2 := by
  simp only [V,add_mul,sum_mul,sub_mul,mul_assoc]
  --> ⊢ Integrable (fun x => ∑ x_1, (∑ i < x_1, 1 / ‖x x_1 - x i‖ * f x ^ 2 - ∑ x_2 ∈ range 12, Z x_2 * (1 / ‖x x_1 - ce x_2‖ * f x ^ 2)) + nr * f x ^ 2) volume
  exact (integrable_finset_sum _ fun i _=>(integrable_finset_sum _ fun j h=>loc2 c s (ge i j (mem_Iio.1 h).ne)).sub (integrable_finset_sum _ fun a _=>(loc2 c s (gn i _)).const_mul _)).add (ic2 c s continuous_const)
 choose w a b using Q0 c s
 --> w : Fin 20 → ℝ;  a : ∀ (i : Fin 20), I (fun x => (Q fun a => ‖x i - ce a‖) * f x ^ 2) (w i)
 --> b : ∀ (i : Fin 20), w i ≤ ∑ k, ∫ (x : X), (fderiv ℝ f x) (ev i k) ^ 2 / 2
 have J:=I.add ⟨v,rfl⟩ (I.sum (s:=univ) fun i _=>a i)
 --> J : I (fun x => V x * f x ^ 2 + ∑ i, (Q fun a => ‖x i - ce a‖) * f x ^ 2) ((∫ (x : X), V x * f x ^ 2) + ∑ i, w i)
 have T:=(I.sum (s:=univ) fun i _=>I.sum (s:=univ) fun k _=>⟨ik c s (ev i k),rfl⟩).add ⟨v,rfl⟩
 --> T : I (fun x => ∑ i, ∑ i_1, (fderiv ℝ f x) (ev i i_1) ^ 2 / 2 + V x * f x ^ 2) ((∑ i, ∑ i_1, ∫ (x : X), (fderiv ℝ f x) (ev i i_1) ^ 2 / 2) + ∫ (x : X), V x * f x ^ 2)
 have l:=integral_mono_ae (ic2 c s (continuous_const (y:=20*En-DD/2+nr))) J.1 (by
  --> ⊢ (fun x => (20 * En - DD / 2 + nr) * f x ^ 2) ≤ᵐ[volume] fun x => V x * f x ^ 2 + ∑ i, (Q fun a => ‖x i - ce a‖) * f x ^ 2
  filter_upwards [ae1,ae2] with x h k
  --> x : X;  h : ∀ (i : Fin 20) (a : ℕ), x i ≠ ce a;  k : ∀ (i j : Fin 20), i ≠ j → x i ≠ x j
  --> ⊢ (20 * En - DD / 2 + nr) * f x ^ 2 ≤ V x * f x ^ 2 + ∑ i, (Q fun a => ‖x i - ce a‖) * f x ^ 2
  rw [←sum_mul,←add_mul];/-> ⊢ (20 * En - DD / 2 + nr) * f x ^ 2 ≤ (V x + ∑ i, Q fun a => ‖x i - ce a‖) * f x ^ 2 -/ exact mul_le_mul_of_nonneg_right (ons F x h k) (sq_nonneg _))
 --> l : ∫ (x : X), (20 * En - DD / 2 + nr) * f x ^ 2 ≤ ∫ (x : X), V x * f x ^ 2 + ∑ i, (Q fun a => ‖x i - ce a‖) * f x ^ 2
 rw [J.2,integral_const_mul,n] at l
 --> l : (20 * En - DD / 2 + nr) * 1 ≤ (∫ (x : X), V x * f x ^ 2) + ∑ i, w i
 rw [Ee,T.2];/-> ⊢ 20 * En - DD / 2 + nr ≤ (∑ i, ∑ i_1, ∫ (x : X), (fderiv ℝ f x) (ev i i_1) ^ 2 / 2) + ∫ (x : X), V x * f x ^ 2 -/ linarith [sum_le_sum (s:=univ) fun i _=>b i]
end
end W
lemma fin {a b} (F:Facts) (l:a≤20*Numerics.En-Numerics.DD/2+Numerics.nr) (u:Numerics.UB<b) : Claim a ∧ ¬Claim b := by
 have:W.O:=⟨F.1,F.2.1,F.2.2.1⟩
 have:W.U:=⟨fun i a h=>F.2.2.2.1 i i.2 a (Finset.mem_range.1 h),fun i=>F.2.2.2.2.1 i i.2⟩
 obtain ⟨f,s,e⟩:=W.upper u
 --> f : (Fin 20 → Space) → ℝ;  s : particles.IsState f;  e : particles.energy f < b
 have k:∀e∈particles.energy '' {f|particles.IsState f},a≤e := by
  rintro _ ⟨f,s,rfl⟩;/-> s✝ : particles.IsState f✝;  e : particles.energy f✝ < b;  s : f ∈ {f | particles.IsState f}  ⊢ a ≤ particles.energy f -/ exact l.trans (W.lower s.1 s.2.1 F s.2.2.2)
 exact ⟨le_csInf ⟨_,f,s,rfl⟩ k,not_le.2 ((csInf_le ⟨a,k⟩ ⟨f,s,rfl⟩).trans_lt e)⟩
end
theorem main : Facts → Claim (-189.7604) ∧ ¬Claim (-154.8217) :=
 fun F=>fin F F.2.2.2.2.2.2.1 F.2.2.2.2.2.2.2.1
```
